# Connective constant of a ten-neighbour lattice in three dimensions: bounds proved in Lean

## Problem

A walk on Z³ takes steps ±(1,0,0), ±(0,1,0), ±(0,0,1), ±(1,1,0) and ±(0,1,1). Let c(n) be the number of n-step walks from the origin that visit no site twice. The number is the connective constant: the limit of c(n)^(1/n), which is also its infimum.

## Result

The exact value is between 8.11961 and 8.323352. The gap is 2.4% of its size.

## The claim in Lean 4

```lean
import Mathlib

namespace Problem

noncomputable section

abbrev Site := ℤ × ℤ × ℤ

def step : Fin 10 → Site :=
  ![(1, 0, 0), (0, 1, 0), (0, 0, 1), (1, 1, 0), (0, 1, 1),
    (-1, 0, 0), (0, -1, 0), (0, 0, -1), (-1, -1, 0), (0, -1, -1)]

/-- Where the walk `w` is after `k` steps. -/
def position {n : ℕ} (w : Fin n → Fin 10) (k : ℕ) : Site :=
  ∑ i : Fin n, if i.val < k then step (w i) else 0

def SelfAvoiding {n : ℕ} (w : Fin n → Fin 10) : Prop :=
  ∀ j k : ℕ, j < k → k ≤ n → position w j ≠ position w k

def count (n : ℕ) : ℕ := Nat.card {w : Fin n → Fin 10 // SelfAvoiding w}

end

end Problem

noncomputable def value : ℝ :=
  ⨅ n : ℕ, (Problem.count (n + 1) : ℝ) ^ (1 / ((n : ℝ) + 1))

def Lower (b : ℝ) : Prop := b ≤ value

def Upper (b : ℝ) : Prop := value ≤ b
```

## Numerical facts for the lower bound

These assertions were checked in ball arithmetic. The proof assumes them, as the proposition `Facts` about exact real numbers, with their definitions in the namespace `Numerics`. A body of `...` stands for an array in the certificate.

```python
def cx(i0: Nat) -> Nat: ...
def cy(i0: Nat) -> Nat: ...
def cz(i0: Nat) -> Nat: ...
def ch(i0: Nat) -> Nat: ...
def ix(i0: Nat, i1: Nat, i2: Nat) -> Nat: ...
def nc(i0: Nat) -> Nat: ...
def code(i0: Nat) -> Nat: ...
def raw(i0: Nat) -> Nat: ...
def amp(i0: Nat) -> Real: ...
def cor(i0: Nat, i1: Nat, i2: Nat, i3: Nat) -> Real: ...
def cfg(i0: Nat) -> Nat: ...
NS=cfg(0)
N=cfg(1)
lam=cfg(2)
@table(10,16,NS)
def mv(s: Nat, g: Nat, y: Nat) -> Nat:
    return ix(cx(s+1)+(64-(cz(y) if g//8==1 else cx(y)) if g%2==1 else (cz(y) if g//8==1 else cx(y)))-32,cz(s+1)+(64-(cx(y) if g//8==1 else cz(y)) if g//2%2==1 else (cx(y) if g//8==1 else cz(y)))-32,ch(s+1)+(64-ch(y) if g//4%2==1 else ch(y))-32)
@table(64)
def pw(k: Nat) -> Nat:
    return 2**k
assert 10<NS and all(ch(a)+cx(a)+cz(a)==2*cy(a)+32 for a in range(NS)) and all(cx(a)==31+10110121121//10**a%10 and cy(a)==31+101221211//10**a%10 and cz(a)==31+1011212111//10**a%10 for a in range(11)) and all(NS<=mv(s,g,y) or cx(mv(s,g,y))+32==cx(s+1)+(64-(cz(y) if g//8==1 else cx(y)) if g%2==1 else (cz(y) if g//8==1 else cx(y))) and cz(mv(s,g,y))+32==cz(s+1)+(64-(cx(y) if g//8==1 else cz(y)) if g//2%2==1 else (cx(y) if g//8==1 else cz(y))) and ch(mv(s,g,y))+32==ch(s+1)+(64-ch(y) if g//4%2==1 else ch(y)) and cx(y)<64 and cz(y)<64 and ch(y)<64 for s in range(10) for g in range(16) for y in range(NS))
@table(N+1)
def fc(i: Nat) -> Nat:
    return 1 if i==0 else fc(i-1)+nc(i-1)
def bis(i: Nat, p: Nat, k: Nat) -> Nat:
    return p if k==0 else bis(i,p+pw(k-1) if fc(min(p+pw(k-1),N))<=i else p,k-1)
@table(N)
def par(i: Nat) -> Nat:
    return bis(i,0,26)
@table(N)
def dep(i: Nat) -> Nat:
    return 1 if i==0 else dep(i-1-(i-1-par(i)))+1
@table(N)
def nraw(i: Nat) -> Nat:
    return 0 if i==0 else nraw(i-1)+code(i-1)//255
def up(i: Nat, k: Nat) -> Nat:
    return i if k==0 else up(par(i),k-1)
@table(N)
def src(i: Nat) -> Nat:
    return par(i)+1+code(i) if code(i)<96 else up(i,1+(code(i)-96)//10)
@table(N)
def lab(i: Nat) -> Nat:
    return 0 if i==0 else raw(nraw(i)) if code(i)==255 else lab(i-1-(i-1-src(i))) if code(i)<96 else mv((code(i)-96)%10,0,lab(i-1-(i-1-src(i))))
@table(N,cfg(3))
def site(i: Nat, k: Nat) -> Nat:
    return lab(up(i,dep(i)-1-k))
@table(N)
def node(i: Nat) -> Nat:
    return (fc(i)*1024+nc(i))*4096+lab(i)
def has(i: Nat, y: Nat) -> Nat:
    return sum(1 if site(i,k)==y else 0 for k in range(dep(i)))
def bad(i: Nat, s: Nat, j: Nat, g: Nat) -> Nat:
    return sum(0 if mv(s,g,site(j,k))==s+1 else 1-has(i,mv(s,g,site(j,k))) for k in range(dep(j)))
def ors(i: Nat, w: Nat, k: Nat, a: Nat) -> Nat:
    return a if k==0 else ors(i,w,k-1,a+pw(site(i,k-1)%32) if min(site(i,k-1)//32,14+site(i,k-1)//32%2)==w and a//pw(site(i,k-1)%32)%2==0 else a)
@table(N,16)
def occ(i: Nat, w: Nat) -> Nat:
    return ors(i,w,dep(i),0)
def mem(i: Nat, s: Nat, y: Nat) -> Nat:
    return 1 if y==s+1 else occ(i,y//32)*pw(31-y%32)//2147483648%2 if y<448 else has(i,y)
@table(65536)
def low(m: Nat) -> Nat:
    return 0 if m==0 or m%2==1 else low(m//2)+1
def filt(k: Nat, i: Nat, s: Nat, y: Nat, m: Nat, a: Nat) -> Nat:
    return a if k==0 or m==0 else filt(k-1,i,s,y,m-pw(low(m)),a+pw(low(m))*mem(i,s,mv(s,low(m),y)))
def scan1(n: Nat, i: Nat, s: Nat, c: Nat, g: Nat) -> Nat:
    y=mv(s,g,node(min(c,N-1))%4096)
    return 0 if n==0 else c*65536+pw(g) if y==s+1 or occ(i,min(y//32,14+y//32%2))*pw(31-y%32)//2147483648%2==1 and (y<448 or has(i,y)>0) else scan1(n-1,i,s,c+1,g)
@table(10,64,256)
def GM(s: Nat, y: Nat, z: Nat) -> Nat:
    return sum(pw(g) if mv(s,g,y)==z else 0 for g in range(16))
@table(10,11,8,256)
def GB(s: Nat, y: Nat, w: Nat, b: Nat) -> Nat:
    return (GM(s,y,s+1) if w==0 else 0)+sum(b//pw(k)%2*GM(s,y,8*w+k) for k in range(8))
@table(256,256)
def AND(a: Nat, b: Nat) -> Nat:
    return sum(a//pw(k)%2*(b//pw(k)%2)*pw(k) for k in range(8))
def filt2(i: Nat, s: Nat, y: Nat, m: Nat) -> Nat:
    t=GB(s,y,0,occ(i,0)//1%256)+GB(s,y,1,occ(i,0)//256%256)+GB(s,y,2,occ(i,0)//65536%256)+GB(s,y,3,occ(i,0)//16777216%256)+GB(s,y,4,occ(i,1)//1%256)+GB(s,y,5,occ(i,1)//256%256)+GB(s,y,6,occ(i,1)//65536%256) if y<11 else sum(GM(s,y,min(site(i,k),255)) for k in range(dep(i)))
    return AND(m%256,t%256)+256*AND(m//256,t//256)
def scan2(n: Nat, i: Nat, s: Nat, c: Nat, m: Nat) -> Nat:
    y=node(min(c,N-1))%4096
    t=0 if n==0 else filt2(i,s,y,m) if y<40 else filt(16,i,s,y,m,0)
    return 0 if n==0 else c*65536+t if t>0 else scan2(n-1,i,s,c+1,m)
def scan(n: Nat, i: Nat, s: Nat, c: Nat, m: Nat) -> Nat:
    return scan1(n,i,s,c,low(m)) if m==pw(low(m)) else scan2(n,i,s,c,m)
def ad(a: Nat, b: Nat) -> Nat:
    return (a-b)+(b-a)
def Q(a: Nat, b: Nat, c: Nat) -> Real:
    return 4*(real(a)-70)**2+4*(real(c)-70)**2+(2*real(b)-a-c)**2
def co(t: Nat, a: Nat, b: Nat, c: Nat) -> Real:
    return cor(t,max(ad(a,70),ad(c,70)),min(ad(a,70),ad(c,70)),ad(2*b,a+c)//2)/2147483648
def gam(t: Nat, a: Nat, b: Nat, c: Nat) -> Real:
    return amp(t)*(1/sqrt(max(Q(a,b,c)+(10*real(t)-5),1)))+(co(t,a,b,c) if Q(a,b,c)<10000 else 0)
assert 0<=amp(1) and 0<=amp(0) and all(10500<=Q(i+1,j+1,k+1) or gam(1,i+2,j+1,k+1)+gam(1,i+1,j+2,k+1)+gam(1,i+1,j+1,k+2)+gam(1,i+2,j+2,k+1)+gam(1,i+1,j+2,k+2)+gam(1,i+0,j+1,k+1)+gam(1,i+1,j+0,k+1)+gam(1,i+1,j+1,k+0)+gam(1,i+0,j+0,k+1)+gam(1,i+1,j+0,k+0)+(real(10) if i==69 and j==69 and k==69 else 0)<=10*gam(1,i+1,j+1,k+1) and 10*gam(0,i+1,j+1,k+1)<=gam(0,i+2,j+1,k+1)+gam(0,i+1,j+2,k+1)+gam(0,i+1,j+1,k+2)+gam(0,i+2,j+2,k+1)+gam(0,i+1,j+2,k+2)+gam(0,i+0,j+1,k+1)+gam(0,i+1,j+0,k+1)+gam(0,i+1,j+1,k+0)+gam(0,i+0,j+0,k+1)+gam(0,i+1,j+0,k+0)+(real(10) if i==69 and j==69 and k==69 else 0) for i in range(140) for j in range(140) for k in range(140))
def flo(k: Nat, a: Nat, x: Real) -> Nat:
    return a if k==0 else flo(k-1,a+pw(k-1) if a+pw(k-1)<x else a,x)
@table(2,51,51,51)
def GI(t: Nat, a: Nat, b: Nat, c: Nat) -> Nat:
    return flo(30,0,gam(t,a+45,b+45,c+45)*268435456)+t
@table(NS,NS)
def K0(a: Nat, b: Nat) -> Nat:
    return GI(0,cx(a)+25-cx(b),cy(a)+25-cy(b),cz(a)+25-cz(b))
@table(NS,NS)
def K1(a: Nat, b: Nat) -> Nat:
    return GI(1,cx(a)+25-cx(b),cy(a)+25-cy(b),cz(a)+25-cz(b))
assert K1(0,0)<=400000000 and all(cx(a)<64 and cy(a)<64 and cz(a)<64 and gam(1,cx(a)+70-cx(b),cy(a)+70-cy(b),cz(a)+70-cz(b))*268435456<=K1(a,b) and K1(a,b)<=gam(1,cx(a)+70-cx(b),cy(a)+70-cy(b),cz(a)+70-cz(b))*268435456+1 and K0(a,b)<=gam(0,cx(a)+70-cx(b),cy(a)+70-cy(b),cz(a)+70-cz(b))*268435456 and gam(0,cx(a)+70-cx(b),cy(a)+70-cy(b),cz(a)+70-cz(b))*268435456<=real(K0(a,b))+1 for a in range(NS) for b in range(NS))
def cert(i: Nat, s: Nat, e0: Nat, e1: Nat, e2: Nat, e3: Nat, e4: Nat, e5: Nat, e6: Nat, e7: Nat, e8: Nat, e9: Nat, e10: Nat, e11: Nat, e12: Nat, e13: Nat, e14: Nat, e15: Nat) -> Nat:
    @table(dep(i))
    def e(k: Nat) -> Nat:
        return ((((e0 if k<1 else e1) if k<2 else (e2 if k<3 else e3)) if k<4 else ((e4 if k<5 else e5) if k<6 else (e6 if k<7 else e7))) if k<8 else (((e8 if k<9 else e9) if k<10 else (e10 if k<11 else e11)) if k<12 else ((e12 if k<13 else e13) if k<14 else (e14 if k<15 else e15))))
    def ex(y: Nat) -> Nat:
        return sum(e(k)*(K0(y,site(i,k))+1) for k in range(dep(i)))-268435456*K1(y,s+1)
    return min((sum(ex(site(i,l)) for l in range(dep(i)))+268435456*(K1(s+1,s+1)+1)-sum(e(k)*K0(s+1,site(i,k)) for k in range(dep(i))))//549755813888-131071,65535)
@table(N,3)
def WW(i: Nat, w: Nat) -> Nat:
    n=dep(i)
    x0=site(i,0) if 0<n else 0
    r0=72057594037927936//(K0(0,0)) if 0<n else 0
    x1=site(i,1) if 1<n else 0
    c1x0=K0(x1,x0) if 1<n else 0
    l1x0=c1x0*r0//268435456
    r1=72057594037927936//(K0(0,0)-(c1x0*l1x0)//268435456) if 1<n else 0
    x2=site(i,2) if 2<n else 0
    c2x0=K0(x2,x0) if 2<n else 0
    l2x0=c2x0*r0//268435456
    c2x1=K0(x2,x1)-(c2x0*l1x0)//268435456 if 2<n else 0
    l2x1=c2x1*r1//268435456
    r2=72057594037927936//(K0(0,0)-(c2x0*l2x0+c2x1*l2x1)//268435456) if 2<n else 0
    x3=site(i,3) if 3<n else 0
    c3x0=K0(x3,x0) if 3<n else 0
    l3x0=c3x0*r0//268435456
    c3x1=K0(x3,x1)-(c3x0*l1x0)//268435456 if 3<n else 0
    l3x1=c3x1*r1//268435456
    c3x2=K0(x3,x2)-(c3x0*l2x0+c3x1*l2x1)//268435456 if 3<n else 0
    l3x2=c3x2*r2//268435456
    r3=72057594037927936//(K0(0,0)-(c3x0*l3x0+c3x1*l3x1+c3x2*l3x2)//2… (the rest is unrolled code or a table)
def wt(i: Nat, s: Nat) -> Nat:
    return (WW(i,s//4) if s%4==0 else WW(i,s//4)//65536 if s%4==1 else WW(i,s//4)//4294967296 if s%4==2 else WW(i,s//4)//281474976710656)%65536
@table(65536)
def WP(w: Nat) -> Nat:
    return flo(25,0,(1+w/131072)**6*1048576)+1
assert lam==29711464 and all((1+w/131072)**6*1048576<=WP(w) for w in range(65536))
def keynx0(c: Nat, m: Nat) -> Nat:
    return (N-c)*1073741824+c*16+low(m)
def gonx0(f: Nat, i: Nat, s: Nat, c: Nat, n: Nat, m: Nat, d: Nat, b: Nat) -> Nat:
    t=scan(n,i,s,c,m)
    return b if f==0 or t==0 else gonx0(f-1,i,s,node(t//65536)//4194304,node(t//65536)//4096%1024,t%65536,d,min(b,keynx0(t//65536,t%65536))) if d==0 else gonx0(f-1,i,s,t//65536+1,c+n-t//65536-1,m,d-1,gonx0(f-1,i,s,node(t//65536)//4194304,node(t//65536)//4096%1024,t%65536,d,min(b,keynx0(t//65536,t%65536))))
@table(N,10)
def nx0(i: Nat, s: Nat) -> Nat:
    return N*16 if has(i,s+1)>0 else gonx0(40,i,s,1,nc(0),65535,0,keynx0(0,1))%1073741824
def V0(i: Nat) -> Nat:
    return 268435456 if i<N else 0
@table(N+1)
def V1(i: Nat) -> Nat:
    return 0 if i==N else sum(WP(wt(i,s))*V0(nx0(i,s)//16) for s in range(10))//(lam-cfg(4))+1
@table(N+1)
def V2(i: Nat) -> Nat:
    return 0 if i==N else sum(WP(wt(i,s))*V1(nx0(i,s)//16) for s in range(10))//(lam-cfg(4))+1
@table(N+1)
def V3(i: Nat) -> Nat:
    return 0 if i==N else sum(WP(wt(i,s))*V2(nx0(i,s)//16) for s in range(10))//(lam-cfg(4))+1
@table(N+1)
def V4(i: Nat) -> Nat:
    return 0 if i==N else sum(WP(wt(i,s))*V3(nx0(i,s)//16) for s in range(10))//(lam-cfg(4))+1
@table(N+1)
def V5(i: Nat) -> Nat:
    return 0 if i==N else sum(WP(wt(i,s))*V4(nx0(i,s)//16) for s in range(10))//(lam-cfg(4))+1
@table(N+1)
def V6(i: Nat) -> Nat:
    return 0 if i==N else sum(WP(wt(i,s))*V5(nx0(i,s)//16) for s in range(10))//(lam-cfg(4))+1
@table(N+1)
def V7(i: Nat) -> Nat:
    return 0 if i==N else sum(WP(wt(i,s))*V6(nx0(i,s)//16) for s in range(10))//(lam-cfg(4))+1
@table(N+1)
def V8(i: Nat) -> Nat:
    return 0 if i==N else sum(WP(wt(i,s))*V7(nx0(i,s)//16) for s in range(10))//(lam-cfg(4))+1
@table(N+1)
def V9(i: Nat) -> Nat:
    return 0 if i==N else sum(WP(wt(i,s))*V8(nx0(i,s)//16) for s in range(10))//(lam-cfg(4))+1
@table(N+1)
def V10(i: Nat) -> Nat:
    return 0 if i==N else sum(WP(wt(i,s))*V9(nx0(i,s)//16) for s in range(10))//(lam-cfg(4))+1
def keynxt(c: Nat, m: Nat) -> Nat:
    return V10(c)//16*1073741824+c*16+low(m)
def gonxt(f: Nat, i: Nat, s: Nat, c: Nat, n: Nat, m: Nat, d: Nat, b: Nat) -> Nat:
    t=scan(n,i,s,c,m)
    return b if f==0 or t==0 else gonxt(f-1,i,s,node(t//65536)//4194304,node(t//65536)//4096%1024,t%65536,d,min(b,keynxt(t//65536,t%65536))) if d==0 else gonxt(f-1,i,s,t//65536+1,c+n-t//65536-1,m,d-1,gonxt(f-1,i,s,node(t//65536)//4194304,node(t//65536)//4096%1024,t%65536,d,min(b,keynxt(t//65536,t%65536))))
@table(N,10)
def nxt(i: Nat, s: Nat) -> Nat:
    t=nx0(i,s)
    p=up(min(t//16,N-1),3)
    return t if t==N*16 else gonxt(40,i,s,node(p)//4194304,node(p)//4096%1024,pw(t%16),1,keynxt(t//16,pw(t%16)))%1073741824
@table(N+1)
def V11(i: Nat) -> Nat:
    return 0 if i==N else sum(WP(wt(i,s))*V10(nxt(i,s)//16) for s in range(10))//(lam-cfg(4))+1
# Left out here: 57 repetitive lines, which define V12, V13, V14, V15, V16, V17, V18, V19, V20, V21, V22, V23 and more.

assert 0<show(V(0)/V29(0)*(lam-cfg(4)))
assert 0<N and dep(0)==1 and site(0,0)==0 and all(0<V(i) and all(site(i,k)<NS for k in range(dep(i))) and all(0<has(i,s+1) or nxt(i,s)//16<N and bad(i,s,nxt(i,s)//16,nxt(i,s)%16)==0 for s in range(10)) for i in range(N))
assert all(sum(WP(wt(i,s))*V(nxt(i,s)//16) for s in range(10))<=lam*V(i) for i in range(N))
```

The certificate's arrays, by value or by size: cx: 2082; cy: 2082; cz: 2082; ch: 2082; ix: 64 × 64 × 64; nc: 26495165; code: 26495165; raw: 1259971; amp = [0.794612884374906, 0.7968728845668108]; cor: 2 × 56 × 56 × 56; cfg = [2082, 26495165, 29711464, 14, 40, 1].

The calls to `show` printed:

```text
[29711297.11908330350883129 +/- 2.78e-18]
```

## Proof for the lower bound

Comments that start with `-->` or `/->` are Lean's own output: what is new in the first goal and its hypotheses before the next tactic, apart from very long entries. In them, … is a subterm that hasn't changed since that goal or hypothesis was last shown.

```lean
section -- C.Core

namespace Saw
open Problem Classical Finset

def Aut (φ : Site → Site) : Prop :=
  Function.Bijective φ ∧ ∃ π : Equiv.Perm (Fin 10), ∀ x s, φ (x + step s) = φ x + step (π s)

lemma Aut.comp {φ ψ} (a : Aut φ) (b : Aut ψ) : Aut (φ ∘ ψ) := by
  obtain ⟨a, p, hp⟩ := a
  --> a : Function.Bijective φ;  p : Equiv.Perm (Fin 10)
  --> hp : ∀ (x : Site) (s : Fin 10), φ (x + step s) = φ x + step (p s)
  obtain ⟨b, q, hq⟩ := b
  --> b : Function.Bijective ψ;  q : Equiv.Perm (Fin 10)
  --> hq : ∀ (x : Site) (s : Fin 10), ψ (x + step s) = ψ x + step (q s)
  exact ⟨a.comp b, q.trans p, by simp [hp, hq]⟩

lemma aut_id : Aut id := ⟨Function.bijective_id, 1, by simp⟩

lemma aut_add (v : Site) : Aut (v + ·) := ⟨(Equiv.addLeft v).bijective, 1, by simp [add_assoc]⟩

lemma aut_if (c : Prop) [Decidable c] (φ : Site → Site) (p : Fin 10 → Fin 10)
    (h : ∀ x y, φ (φ x) = x ∧ φ (x + y) = φ x + φ y)
    (k : ∀ s, p (p s) = s ∧ φ (step s) = step (p s)) : Aut (if c then φ else id) := by
  split_ifs
  --> h✝ : c  ⊢ Aut φ
  · exact ⟨Function.Involutive.bijective fun x => (h x 0).1,
      Function.Involutive.toPerm p fun s => (k s).1, fun x s => by rw [(h _ _).2, (k s).2]; /-> x : Site;  s : Fin 10  ⊢ φ x + step (p s) = φ x + step ((Function.Involutive.toPerm p ⋯) s) -/ rfl⟩
  --> h✝ : ¬c  ⊢ Aut id
  · exact aut_id

def rot (g : ℕ) : Site → Site :=
  (if g % 2 = 1 then fun x => (-x.1, x.2.1 - x.1, x.2.2) else id) ∘
  (if g / 2 % 2 = 1 then fun x : Site => (x.1, x.2.1 - x.2.2, -x.2.2) else id) ∘
  (if g / 4 % 2 = 1 then fun x : Site => (x.1, x.1 + x.2.2 - x.2.1, x.2.2) else id) ∘
  (if g / 8 = 1 then fun x : Site => (x.2.2, x.2.1, x.1) else id)

lemma aut_rot (g : ℕ) : Aut (rot g) := by
  refine (aut_if _ _ ![8,1,2,5,4,3,6,7,0,9] ?_ (by decide)).comp <|
    (aut_if _ _ ![0,1,9,3,7,5,6,4,8,2] ?_ (by decide)).comp <|
    (aut_if _ _ ![3,6,4,0,2,8,1,9,5,7] ?_ (by decide)).comp <|
    aut_if _ _ ![2,1,0,4,3,7,6,5,9,8] ?_ (by decide)
  --> ⊢ ∀ (x y : Site), (-(-x.1, x.2.1 - x.1, x.2.2).1, (-x.1, x.2.1 - x.1, x.2.2).2.1 - (-x.1, x.2.1 - x.1, x.2.2).1, (-x.1, x.2.1 - x.1, x.2.2).2.2) = x ∧ (-(x + y).1, (x + y).2.1 - (x + y).1, (x + y).2.2) = (-x.1, x.2.1 - x.1, x.2.2) + (-y.1, y.2.1 - y.1, y.2.2)
  all_goals
    intro x y
    constructor <;> ext <;> simp <;> ring

noncomputable def cnt : ℕ → Set Site → Site → ℕ
  | 0, _, _ => 1
  | n + 1, A, x => ∑ s, if x + step s ∈ A then 0 else cnt n (insert (x + step s) A) (x + step s)

lemma Aut.sum {φ} (a : Aut φ) (f : Site → ℝ) (x : Site) :
    ∑ s, f (φ x + step s) = ∑ s, f (φ (x + step s)) := by
  obtain ⟨-, p, hp⟩ := a
  --> p : Equiv.Perm (Fin 10);  hp : ∀ (x : Site) (s : Fin 10), φ (x + step s) = φ x + step (p s)
  rw [← Equiv.sum_comp p]
  --> ⊢ ∑ i, f (φ x + step (p i)) = ∑ s, f (φ (x + step s))
  simp only [hp]

lemma Aut.succ {φ} (a : Aut φ) (n A) : (cnt (n + 1) A (φ 0) : ℝ) =
    ∑ s, if φ (step s) ∈ A then 0 else (cnt n (insert (φ (step s)) A) (φ (step s)) : ℝ) := by
  simpa [cnt] using a.sum (fun y => if y ∈ A then 0 else cnt n (insert y A) y) 0

@[simp] lemma pos_zero {n} (w : Fin n → Fin 10) : position w 0 = 0 := by simp [position]

lemma pos_cons {n} (s) (w : Fin n → Fin 10) (k) :
    position (Fin.cons s w) (k + 1) = step s + position w k := by
  simp [position, Fin.sum_univ_succ]

def Ok {n} (A : Set Site) (x : Site) (w : Fin n → Fin 10) : Prop :=
  ∀ k < n, x + position w (k + 1) ∉ A ∧ ∀ j < k, position w (j + 1) ≠ position w (k + 1)

lemma sum_ok (n A x) : ∑ w : Fin n → Fin 10, (if Ok A x w then 1 else 0) = cnt n A x := by
  induction n generalizing A x with
  --> ⊢ (∑ w, if Ok A x w then 1 else 0) = cnt 0 A x
  | zero => simp [cnt, Ok]
  | succ n ih =>
    --> ih : ∀ (A : Set Site) (x : Site), (∑ w, if Ok A x w then 1 else 0) = cnt n A x
    --> ⊢ (∑ w, if Ok A x w then 1 else 0) = cnt (n + 1) A x
    rw [← (Fin.consEquiv _).sum_comp, Fintype.sum_prod_type, cnt]
    --> ⊢ (∑ x_1, ∑ y, if Ok A x ((Fin.consEquiv fun i => Fin 10) (x_1, y)) then 1 else 0) = ∑ s, if x + step s ∈ A then 0 else cnt n (insert (x + step s) A) (x + step s)
    refine sum_congr rfl fun s _ => ?_
    --> s : Fin 10;  x✝ : s ∈ univ
    --> ⊢ (∑ y, if Ok A x ((Fin.consEquiv fun i => Fin 10) (s, y)) then 1 else 0) = …
    have (w : Fin n → Fin 10) : Ok A x (Fin.cons s w) ↔
        x + step s ∉ A ∧ Ok (insert (x + step s) A) (x + step s) w := by
      simp only [Ok, Nat.forall_lt_succ_left, pos_cons]
      --> ⊢ ((x + (step s + position w 0) ∉ A ∧ ∀ j < 0, step s + position w j ≠ step s + position w 0) ∧ ∀ m < n, x + (step s + position w (m + 1)) ∉ A ∧ step s + position w 0 ≠ step s + position w (m + 1) ∧ ∀ m_1 < m, step s + position w (m_1 + 1) ≠ step s + position w (m + 1)) ↔ x + step s ∉ A ∧ ∀ k < n, x + step s + position w (k + 1) ∉ insert (x + step s) A ∧ ∀ j < k, position w (j + 1) ≠ position w (k + 1)
      simp [add_assoc]
      --> ⊢ x + step s ∉ A → ((∀ m < n, … ∧ ¬position w (m + 1) = 0 ∧ ∀ m_1 < m, ¬position w (m_1 + 1) = position w (m + 1)) ↔ ∀ k < n, (¬position w (k + 1) = 0 ∧ x + (step s + position w (k + 1)) ∉ A) ∧ ∀ j < k, ¬position w (j + 1) = position w (k + 1))
      grind
    by_cases h : x + step s ∈ A <;> simp [Fin.consEquiv, this, h, ← ih]

lemma count_eq (n) : count n = cnt n {0} 0 := by
  rw [← sum_ok, count, Nat.card_eq_fintype_card, Fintype.card_subtype, card_filter]
  --> ⊢ (∑ i, if SelfAvoiding i then 1 else 0) = ∑ w, if Ok {0} 0 w then 1 else 0
  refine sum_congr rfl fun w _ => if_congr ⟨fun h k hk => ⟨?_, fun j hj => h _ _ (by omega) hk⟩, ?_⟩ rfl rfl
  --> w : Fin n → Fin 10;  x✝ : w ∈ univ;  h : SelfAvoiding w;  k : ℕ;  hk : k < n
  --> ⊢ 0 + position w (k + 1) ∉ {0}
  · simpa using (h 0 (k + 1) (by omega) hk).symm
  --> w : Fin n → Fin 10;  x✝ : w ∈ univ  ⊢ Ok {0} 0 w → SelfAvoiding w
  · rintro h j (_ | k) a b
    --> h : Ok {0} 0 w;  j : ℕ;  a : j < 0;  b : 0 ≤ n  ⊢ position w j ≠ position w 0
    · omega
    --> h : Ok {0} 0 w;  j k : ℕ;  a : j < k + 1;  b : k + 1 ≤ n  ⊢ position w j ≠ position w (k + 1)
    rcases j with _ | j
    --> a : 0 < k + 1  ⊢ position w 0 ≠ position w (k + 1)
    · simpa [eq_comm] using (h k b).1
    --> a : j + 1 < k + 1  ⊢ position w (j + 1) ≠ position w (k + 1)
    · exact (h k b).2 j (by omega)

lemma value_nonneg : 0 ≤ value := le_ciInf fun _ => by positivity

lemma value_pow (n) : value ^ (n + 1) ≤ count (n + 1) := by
  have : value ≤ _ := ciInf_le ⟨0, by rintro _ ⟨n, rfl⟩; positivity⟩ n
  --> this : value ≤ ↑(count (n + 1)) ^ (1 / (↑n + 1))
  rw [one_div, Real.le_rpow_inv_iff_of_pos value_nonneg (by positivity) (by positivity)] at this
  --> this : value ^ (↑n + 1) ≤ ↑(count (n + 1))
  exact_mod_cast this

lemma le_of_pows {a b C : ℝ} (hb : 0 < b) (h : ∀ n, a ^ (n + 1) ≤ b ^ (n + 1) * C) : a ≤ b := by
  by_contra! c
  --> c : b < a  ⊢ False
  have d := (one_lt_div hb).2 c
  --> d : 1 < a / b
  obtain ⟨n, hn⟩ := pow_unbounded_of_one_lt C d
  --> n : ℕ;  hn : C < (a / b) ^ n
  have := hn.trans (pow_lt_pow_right₀ d n.lt_succ_self)
  --> this : C < (a / b) ^ n.succ
  rw [div_pow, lt_div_iff₀' (by positivity)] at this
  --> this : b ^ n.succ * C < a ^ n.succ
  exact (h n).not_gt this

structure Geo where
  (NS : ℕ) (cx cy cz ch : ℕ → ℕ) (mv : ℕ → ℕ → ℕ → ℕ)
  ok : 10 < NS ∧ (∀ a < NS, ch a + cx a + cz a = 2 * cy a + 32) ∧
    (∀ a < 11, cx a = 31 + 10110121121 / 10 ^ a % 10 ∧ cy a = 31 + 101221211 / 10 ^ a % 10 ∧
      cz a = 31 + 1011212111 / 10 ^ a % 10) ∧
    ∀ s < 10, ∀ g < 16, ∀ y < NS, NS ≤ mv s g y ∨
      cx (mv s g y) + 32 = cx (s + 1) + (if g % 2 = 1 then 64 - (if g / 8 = 1 then cz y else cx y) else if g / 8 = 1 then cz y else cx y) ∧
      cz (mv s g y) + 32 = cz (s + 1) + (if g / 2 % 2 = 1 then 64 - (if g / 8 = 1 then cx y else cz y) else if g / 8 = 1 then cx y else cz y) ∧
      ch (mv s g y) + 32 = ch (s + 1) + (if g / 4 % 2 = 1 then 64 - ch y else ch y) ∧
      cx y < 64 ∧ cz y < 64 ∧ ch y < 64

def Geo.pt (G : Geo) (a : ℕ) : Site := (G.cx a - 32, G.cy a - 32, G.cz a - 32)

lemma Geo.pt0 (G : Geo) : G.pt 0 = 0 := by simp [Geo.pt, G.ok.2.2.1 0]

lemma Geo.pts (G : Geo) (s : Fin 10) : G.pt (s + 1) = step s := by
  simp only [Geo.pt, G.ok.2.2.1 (s + 1) (by omega)]
  --> ⊢ (↑(31 + 10110121121 / 10 ^ (↑s + 1) % 10) - 32, ↑(31 + 101221211 / 10 ^ (↑s + 1) % 10) - 32, ↑(31 + 1011212111 / 10 ^ (↑s + 1) % 10) - 32) = step s
  revert s
  --> ⊢ ∀ (s : Fin 10), …
  decide

lemma Geo.ptm (G : Geo) (s : Fin 10) {g y} (hg : g < 16) (hy : y < G.NS) (hm : G.mv s g y < G.NS) :
    G.pt (G.mv s g y) = step s + rot g (G.pt y) := by
  obtain ⟨a, b, -, c⟩ := G.ok
  --> a : 10 < G.NS;  b : ∀ a < G.NS, G.ch a + G.cx a + G.cz a = 2 * G.cy a + 32
  have := b _ hy
  --> this : G.ch y + G.cx y + G.cz y = 2 * G.cy y + 32
  have := b _ hm
  --> this : G.ch (G.mv (↑s) g y) + G.cx (G.mv (↑s) g y) + G.cz (G.mv (↑s) g y) = 2 * G.cy (G.mv (↑s) g y) + 32
  have := b (s + 1) (by omega)
  --> this : G.ch (↑s + 1) + G.cx (↑s + 1) + G.cz (↑s + 1) = 2 * G.cy (↑s + 1) + 32
  have d := (c s s.2 g hg y hy).resolve_left (by omega)
  rw [← G.pts]
  --> ⊢ G.pt (G.mv (↑s) g y) = G.pt (↑s + 1) + rot g (G.pt y)
  unfold rot Geo.pt
  split_ifs at d ⊢ <;> ext <;> simp <;> omega

structure Mach extends Geo where
  (N : ℕ) (dep V : ℕ → ℕ) (site has nxt : ℕ → ℕ → ℕ) (bad : ℕ → ℕ → ℕ → ℕ → ℕ)
  has_eq : ∀ i y, has i y = ∑ k ∈ range (dep i), if site i k = y then 1 else 0
  bad_eq : ∀ i s j g, bad i s j g = ∑ k ∈ range (dep j),
    if mv s g (site j k) = s + 1 then 0 else 1 - has i (mv s g (site j k))
  fine : 0 < N ∧ dep 0 = 1 ∧ site 0 0 = 0 ∧ ∀ i < N, 0 < V i ∧ (∀ k < dep i, site i k < NS) ∧
    ∀ s < 10, 0 < has i (s + 1) ∨ nxt i s / 16 < N ∧ bad i s (nxt i s / 16) (nxt i s % 16) = 0

def Mach.Rep (M : Mach) (i : ℕ) (φ : Site → Site) (A : Set Site) : Prop :=
  Aut φ ∧ i < M.N ∧ ∀ k < M.dep i, φ (M.pt (M.site i k)) ∈ A

lemma Mach.has_pos (M : Mach) {i y} (h : 0 < M.has i y) : ∃ k < M.dep i, M.site i k = y := by
  simpa [M.has_eq, Finset.Nonempty] using h

lemma Mach.root (M : Mach) : M.Rep 0 id {0} := by
  obtain ⟨a, b, c, -⟩ := M.fine
  --> a : 0 < M.N;  b : M.dep 0 = 1;  c : M.site 0 0 = 0
  exact ⟨aut_id, a, by simp [b, c, Geo.pt0]⟩

lemma Mach.next (M : Mach) {i φ A} (r : M.Rep i φ A) (s : Fin 10) (h : φ (step s) ∉ A) :
    ∃ ψ, ψ 0 = φ (step s) ∧ M.Rep (M.nxt i s / 16) ψ (insert (φ (step s)) A) ∧
      (∀ y, ψ y = φ (step s + rot (M.nxt i s % 16) y)) ∧ M.bad i s (M.nxt i s / 16) (M.nxt i s % 16) = 0 := by
  obtain ⟨a, b, c⟩ := r
  --> a : Aut φ;  b : i < M.N;  c : ∀ k < M.dep i, φ (M.pt (M.site i k)) ∈ A
  obtain ⟨-, d, e⟩ := M.fine.2.2.2 i b
  --> d : ∀ k < M.dep i, M.site i k < M.NS
  --> e : ∀ s < 10, 0 < M.has i (s + 1) ∨ M.nxt i s / 16 < M.N ∧ M.bad i s (M.nxt i s / 16) (M.nxt i s % 16) = 0
  obtain e | ⟨e, f⟩ := e s s.2
  --> e : 0 < M.has i (↑s + 1)
  · obtain ⟨k, hk, q⟩ := M.has_pos e
    --> k : ℕ;  hk : k < M.dep i;  q : M.site i k = ↑s + 1
    exact (h (by simpa [q, Geo.pts] using c k hk)).elim
  --> e : M.nxt i ↑s / 16 < M.N;  f : M.bad i (↑s) (M.nxt i ↑s / 16) (M.nxt i ↑s % 16) = 0
  refine ⟨_, ?_, ⟨a.comp ((aut_add (step s)).comp (aut_rot (M.nxt i s % 16))), e, fun k hk => ?_⟩, fun _ => rfl, f⟩
  --> ⊢ (φ ∘ (fun x => step s + x) ∘ rot (M.nxt i ↑s % 16)) 0 = φ (step s)
  · have (g : ℕ) : rot g 0 = 0 := by unfold rot; /-> ⊢ ((if g % 2 = 1 then fun x => (-x.1, x.2.1 - x.1, x.2.2) else id) ∘ (if g / 2 % 2 = 1 then fun x => (x.1, x.2.1 - x.2.2, -x.2.2) else id) ∘ (if g / 4 % 2 = 1 then fun x => (x.1, x.1 + x.2.2 - x.2.1, x.2.2) else id) ∘ if g / 8 = 1 then fun x => (x.2.2, x.2.1, x.1) else id) 0 = 0 -/ split_ifs <;> rfl
    simp [this]
  --> k : ℕ;  hk : k < M.dep (M.nxt i ↑s / 16)
  --> ⊢ (φ ∘ (fun x => step s + x) ∘ rot (M.nxt i ↑s % 16)) (M.pt (M.site (M.nxt i ↑s / 16) k)) ∈ insert (φ (step s)) A
  rw [M.bad_eq, sum_eq_zero_iff] at f
  --> f : ∀ i_1 ∈ range (M.dep (M.nxt i ↑s / 16)), (if M.mv (↑s) (M.nxt i ↑s % 16) (M.site (M.nxt i ↑s / 16) i_1) = ↑s + 1 then 0 else 1 - M.has i (M.mv (↑s) (M.nxt i ↑s % 16) (M.site (M.nxt i ↑s / 16) i_1))) = 0
  have f := f k (mem_range.2 hk)
  --> f : (if M.mv (↑s) (M.nxt i ↑s % 16) (M.site (M.nxt i ↑s / 16) k) = ↑s + 1 then 0 else 1 - M.has i (M.mv (↑s) (M.nxt i ↑s % 16) (M.site (M.nxt i ↑s / 16) k))) = 0
  have p := M.ptm s (g := M.nxt i s % 16) (by omega) ((M.fine.2.2.2 _ e).2.1 k hk)
  --> p : M.mv (↑s) (M.nxt i ↑s % 16) (M.site (M.nxt i ↑s / 16) k) < M.NS → M.pt (M.mv (↑s) (M.nxt i ↑s % 16) (M.site (M.nxt i ↑s / 16) k)) = step s + rot (M.nxt i ↑s % 16) (M.pt (M.site (M.nxt i ↑s / 16) k))
  have := M.ok.1
  --> this : 10 < M.NS
  simp only [Function.comp]
  --> ⊢ φ (step s + rot (M.nxt i ↑s % 16) (M.pt (M.site (M.nxt i ↑s / 16) k))) ∈ insert (φ (step s)) A
  split_ifs at f with q
  --> q : M.mv (↑s) (M.nxt i ↑s % 16) (M.site (M.nxt i ↑s / 16) k) = ↑s + 1;  f : 0 = 0
  · rw [← p (by omega), q, Geo.pts]; /-> ⊢ φ (step s) ∈ insert (φ (step s)) A -/ simp
  --> q : ¬M.mv (↑s) (M.nxt i ↑s % 16) (M.site (M.nxt i ↑s / 16) k) = ↑s + 1
  --> f : 1 - M.has i (M.mv (↑s) (M.nxt i ↑s % 16) (M.site (M.nxt i ↑s / 16) k)) = 0
  · obtain ⟨l, hl, q⟩ := M.has_pos (Nat.le_of_sub_eq_zero f)
    --> l : ℕ;  hl : l < M.dep i;  q : M.site i l = M.mv (↑s) (M.nxt i ↑s % 16) (M.site (M.nxt i ↑s / 16) k)
    rw [← p (q ▸ d l hl), ← q]
    --> ⊢ φ (M.pt (M.site i l)) ∈ insert (φ (step s)) A
    exact .inr (c l hl)

lemma Mach.V1 (M : Mach) {i} (h : i < M.N) : (1 : ℝ) ≤ M.V i := by
  exact_mod_cast (M.fine.2.2.2 i h).1

theorem Mach.upper (M : Mach) (l : ℕ) (hl : 0 < l) (H : ∀ i < M.N,
    1000000 * ∑ s ∈ range 10, M.V (M.nxt i s / 16) ≤ l * M.V i) : value ≤ l / 1000000 := by
  have key (n) : ∀ i φ A, M.Rep i φ A → (cnt n A (φ 0) : ℝ) ≤ (l / 1000000) ^ n * M.V i := by
    induction n with
    --> ⊢ ∀ (i : ℕ) (φ : Site → Site) (A : Set Site), M.Rep i φ A → ↑(cnt 0 A (φ 0)) ≤ (↑l / 1000000) ^ 0 * ↑(M.V i)
    | zero => intro i φ A r; /-> i : ℕ;  φ : Site → Site;  A : Set Site;  r : M.Rep i φ A -/ simpa [cnt] using M.V1 r.2.1
    | succ n ih =>
      --> ih : ∀ (i : ℕ) (φ : Site → Site) (A : Set Site), M.Rep i φ A → ↑(cnt n A (φ 0)) ≤ (↑l / 1000000) ^ n * ↑(M.V i)
      --> ⊢ ∀ (i : ℕ) (φ : Site → Site) (A : Set Site), M.Rep i φ A → ↑(cnt (n + 1) A (φ 0)) ≤ (↑l / 1000000) ^ (n + 1) * ↑(M.V i)
      intro i φ A r
      --> i : ℕ;  φ : Site → Site;  A : Set Site;  r : M.Rep i φ A
      rw [r.1.succ, pow_succ, mul_assoc]
      --> ⊢ (∑ s, if φ (step s) ∈ A then 0 else ↑(cnt n (insert (φ (step s)) A) (φ (step s)))) ≤ (↑l / 1000000) ^ n * (↑l / 1000000 * ↑(M.V i))
      have h := (Nat.cast_le (α := ℝ)).2 (H i r.2.1)
      --> h : ↑(1000000 * ∑ s ∈ range 10, M.V (M.nxt i s / 16)) ≤ ↑(l * M.V i)
      push_cast [sum_range] at h
      --> h : 1000000 * ∑ x, ↑(M.V (M.nxt i ↑x / 16)) ≤ ↑l * ↑(M.V i)
      trans (l / 1000000) ^ n * ∑ s : Fin 10, (M.V (M.nxt i s / 16) : ℝ)
      --> ⊢ … ≤ (↑l / 1000000) ^ n * ∑ s, ↑(M.V (M.nxt i ↑s / 16))
      · rw [mul_sum]
        --> ⊢ … ≤ ∑ i_1, (↑l / 1000000) ^ n * ↑(M.V (M.nxt i ↑i_1 / 16))
        gcongr with s
        --> s : Fin 10;  a✝ : s ∈ univ
        --> ⊢ (if φ (step s) ∈ A then 0 else …) ≤ (↑l / 1000000) ^ n * ↑(M.V (M.nxt i ↑s / 16))
        split_ifs with c
        --> c : φ (step s) ∈ A  ⊢ 0 ≤ (↑l / 1000000) ^ n * ↑(M.V (M.nxt i ↑s / 16))
        · positivity
        --> c : φ (step s) ∉ A
        --> ⊢ ↑(cnt n (insert (φ (step s)) A) (φ (step s))) ≤ (↑l / 1000000) ^ n * ↑(M.V (M.nxt i ↑s / 16))
        obtain ⟨ψ, a, b, -⟩ := M.next r s c
        --> ψ : Site → Site;  a : ψ 0 = φ (step s);  b : M.Rep (M.nxt i ↑s / 16) ψ (insert (φ (step s)) A)
        simpa only [a] using ih _ _ _ b
      --> ⊢ (↑l / 1000000) ^ n * ∑ s, ↑(M.V (M.nxt i ↑s / 16)) ≤ (↑l / 1000000) ^ n * (↑l / 1000000 * ↑(M.V i))
      · gcongr; /-> ⊢ ∑ s, ↑(M.V (M.nxt i ↑s / 16)) ≤ ↑l / 1000000 * ↑(M.V i) -/ linarith
  exact le_of_pows (by positivity) fun n => (value_pow n).trans (count_eq _ ▸ key _ _ _ _ M.root)

end Saw

end

section -- L.Esc

namespace Saw
open Problem Classical Finset Filter Topology

lemma cnt_mono (n) : ∀ A B x y, (∀ v, y + v ∈ B → x + v ∈ A) → cnt n A x ≤ cnt n B y := by
  induction n with
  --> ⊢ ∀ (A B : Set Site) (x y : Site), (∀ (v : Site), y + v ∈ B → x + v ∈ A) → cnt 0 A x ≤ cnt 0 B y
  | zero => simp [cnt]
  | succ n ih =>
    --> ih : ∀ (A B : Set Site) (x y : Site), (∀ (v : Site), y + v ∈ B → x + v ∈ A) → cnt n A x ≤ cnt n B y
    --> ⊢ ∀ (A B : Set Site) (x y : Site), (∀ (v : Site), y + v ∈ B → x + v ∈ A) → cnt (n + 1) A x ≤ cnt (n + 1) B y
    refine fun A B x y h => sum_le_sum fun s _ => ?_
    --> A B : Set Site;  x y : Site;  h : ∀ (v : Site), y + v ∈ B → x + v ∈ A;  s : Fin 10;  x✝ : s ∈ univ
    --> ⊢ (if x + step s ∈ A then 0 else cnt n (insert (x + step s) A) (x + step s)) ≤ if y + step s ∈ B then 0 else cnt n (insert (y + step s) B) (y + step s)
    by_cases c : x + step s ∈ A
    --> c : x + step s ∈ A
    · simp [c]
    --> c : x + step s ∉ A
    rw [if_neg c, if_neg (mt (h _) c)]
    --> ⊢ cnt n (insert (x + step s) A) (x + step s) ≤ cnt n (insert (y + step s) B) (y + step s)
    refine ih _ _ _ _ fun v => Or.imp (by simp) ?_
    --> v : Site  ⊢ y + step s + v ∈ B → x + step s + v ∈ A
    simpa only [add_assoc] using h _

lemma cnt_add (m n) : ∀ A x, x ∈ A → cnt (m + n) A x ≤ count m * cnt n A x := by
  induction n with
  --> ⊢ ∀ (A : Set Site), ∀ x ∈ A, cnt (m + 0) A x ≤ count m * cnt 0 A x
  | zero => intro A x h; /-> A : Set Site;  x : Site;  h : x ∈ A -/ simpa [cnt, count_eq] using cnt_mono m A {0} x 0 (by intro v; /-> v : Site  ⊢ 0 + v ∈ {0} → x + v ∈ A -/ simp_all)
  | succ n ih =>
    --> ih : ∀ (A : Set Site), ∀ x ∈ A, cnt (m + n) A x ≤ count m * cnt n A x
    --> ⊢ ∀ (A : Set Site), ∀ x ∈ A, cnt (m + (n + 1)) A x ≤ count m * cnt (n + 1) A x
    intro A x h
    --> A : Set Site;  x : Site;  h : x ∈ A
    rw [← add_assoc, cnt, cnt, mul_sum]
    --> ⊢ (∑ s, if x + step s ∈ A then 0 else cnt (m + n) (insert (x + step s) A) (x + step s)) ≤ ∑ i, count m * if x + step i ∈ A then 0 else cnt n (insert (x + step i) A) (x + step i)
    gcongr with s
    --> s : Fin 10;  a✝ : s ∈ univ
    --> ⊢ (if x + step s ∈ A then 0 else …) ≤ count m * if x + step s ∈ A then 0 else cnt n (insert (x + step s) A) (x + step s)
    split_ifs
    --> h✝ : x + step s ∈ A  ⊢ 0 ≤ count m * 0
    · simp
    --> h✝ : x + step s ∉ A
    --> ⊢ cnt (m + n) (insert (x + step s) A) (x + step s) ≤ count m * cnt n (insert (x + step s) A) (x + step s)
    · exact ih _ _ (by simp)

lemma count_mul (m k) : count (m * k) ≤ count m ^ k := by
  induction k with
  --> ⊢ count (m * 0) ≤ count m ^ 0
  | zero => simp [count_eq, cnt]
  | succ k ih =>
    --> ih : count (m * k) ≤ count m ^ k  ⊢ count (m * (k + 1)) ≤ count m ^ (k + 1)
    have := cnt_add (m * k) m {0} 0 rfl
    --> this : cnt (m * k + m) {0} 0 ≤ count (m * k) * cnt m {0} 0
    rw [← count_eq, ← count_eq] at this
    --> this : count (m * k + m) ≤ count (m * k) * count m
    exact this.trans (Nat.mul_le_mul_right _ ih)

lemma lower_of {b C : ℝ} {q : ℕ} (hq : q ≠ 0) (hb : 0 < b) (hC : 0 ≤ C)
    (h : ∀ n, (b ^ q) ^ n ≤ (count n : ℝ) ^ q * C) : b ≤ value := by
  refine le_ciInf fun n => ?_
  --> n : ℕ  ⊢ b ≤ ↑(count (n + 1)) ^ (1 / (↑n + 1))
  rw [one_div, Real.le_rpow_inv_iff_of_pos hb.le (by positivity) (by positivity)]
  --> ⊢ b ^ (↑n + 1) ≤ ↑(count (n + 1))
  norm_cast
  --> ⊢ b ^ (n + 1) ≤ ↑(count (n + 1))
  generalize n + 1 = m
  --> m : ℕ  ⊢ b ^ m ≤ ↑(count m)
  have : count m ≠ 0 := fun e => (h m).not_gt (by simp only [e, Nat.cast_zero, zero_pow hq, zero_mul]; /-> e : count m = 0  ⊢ 0 < (b ^ q) ^ m -/ positivity)
  refine le_of_pow_le_pow_left₀ hq (by positivity) (le_of_pows (C := C) (by positivity) fun k => ?_)
  --> k : ℕ  ⊢ ((b ^ m) ^ q) ^ (k + 1) ≤ (↑(count m) ^ q) ^ (k + 1) * C
  calc _ = (b ^ q) ^ (m * (k + 1)) := by ring
    _ ≤ _ := h _
    _ ≤ _ := by rw [pow_right_comm]; gcongr; /-> ⊢ ↑(count (m * (k + 1))) ≤ ↑(count m) ^ (k + 1) -/ exact_mod_cast count_mul _ _

def nb (f : Site → ℝ) (x : Site) : ℝ := ∑ s, f (x + step s)

/-- The Green function of the walk killed on `A` is at most `g` at `(y, y)`. -/
def Green (A : Set Site) (y : Site) (g : ℝ) : Prop :=
  ∃ ψ : Site → ℝ, (∀ x, 0 ≤ ψ x) ∧ ψ y ≤ g ∧ ∀ x ∉ A, nb ψ x + (if x = y then 10 else 0) ≤ 10 * ψ x

lemma Green.map {A B y g φ} (h : Green A y g) (a : Aut φ) (b : ∀ x ∈ A, φ x ∈ B) : Green B (φ y) g := by
  obtain ⟨ψ, c, d, e⟩ := h
  --> ψ : Site → ℝ;  c : ∀ (x : Site), 0 ≤ ψ x;  d : ψ y ≤ g
  --> e : ∀ x ∉ A, (nb ψ x + if x = y then 10 else 0) ≤ 10 * ψ x
  obtain ⟨χ, k⟩ := a.1.1.hasLeftInverse
  --> χ : Site → Site;  k : Function.LeftInverse χ φ
  refine ⟨fun x => ψ (χ x), fun _ => c _, by simpa [k y], fun x hx => ?_⟩
  --> x : Site;  hx : x ∉ B
  --> ⊢ (nb (fun x => ψ (χ x)) x + if x = φ y then 10 else 0) ≤ 10 * (fun x => ψ (χ x)) x
  obtain ⟨x, rfl⟩ := a.1.2 x
  --> hx : φ x ∉ B
  --> ⊢ (nb (fun x => ψ (χ x)) (φ x) + if φ x = φ y then 10 else 0) ≤ 10 * (fun x => ψ (χ x)) (φ x)
  rw [nb, a.sum fun x => ψ (χ x)]
  --> ⊢ (∑ s, ψ (χ (φ (x + step s))) + if φ x = φ y then 10 else 0) ≤ 10 * (fun x => ψ (χ x)) (φ x)
  simpa only [k _, a.1.1.eq_iff, nb] using e x (mt (b x) hx)

def Esc (A : Set Site) (h : Site → ℝ) : Prop :=
  ∀ x, 0 ≤ h x ∧ h x ≤ 1 ∧ (x ∈ A → h x = 0) ∧ 10 * h x ≤ nb h x

lemma Esc.pos {A h} (e : Esc A h) (x) : 0 ≤ nb h x := sum_nonneg fun _ _ => (e _).1

lemma Esc.add {A h y g} (e : Esc A h) (hy : y ∉ A) (G : Green A y g) :
    ∃ k, Esc (insert y A) k ∧ h y ≤ g * (nb k y / 10) := by
  obtain ⟨ψ, a, b, c⟩ := G
  --> ψ : Site → ℝ;  a : ∀ (x : Site), 0 ≤ ψ x;  b : ψ y ≤ g
  --> c : ∀ x ∉ A, (nb ψ x + if x = y then 10 else 0) ≤ 10 * ψ x
  have c0 := c y hy
  --> c0 : (nb ψ y + if y = y then 10 else 0) ≤ 10 * ψ y
  rw [if_pos rfl] at c0
  --> c0 : nb ψ y + 10 ≤ 10 * ψ y
  have p : 0 < ψ y := by linarith [show 0 ≤ nb ψ y from sum_nonneg fun _ _ => a _]
  obtain ⟨t, t0, ht⟩ : ∃ t, 0 ≤ t ∧ h y = t * ψ y := ⟨h y / ψ y, div_nonneg (e y).1 p.le, by field_simp⟩
  let k x := max 0 (h x - t * ψ x)
  have k0 (x) : 0 ≤ nb k x := sum_nonneg fun _ _ => le_max_left _ _
  have k1 (x) : nb h x - t * nb ψ x ≤ nb k x := by
    rw [nb, nb, mul_sum, ← sum_sub_distrib]
    --> ⊢ ∑ x_1, (h (x + step x_1) - t * ψ (x + step x_1)) ≤ nb k x
    exact sum_le_sum fun _ _ => le_max_right _ _
  refine ⟨k, fun x => ?_, ?_⟩
  --> x : Site  ⊢ 0 ≤ k x ∧ k x ≤ 1 ∧ (x ∈ insert y A → k x = 0) ∧ 10 * k x ≤ nb k x
  · obtain ⟨u, v, w, z⟩ := e x
    --> u : 0 ≤ h x;  v : h x ≤ 1;  w : x ∈ A → h x = 0;  z : 10 * h x ≤ nb h x
    have m := mul_nonneg t0 (a x)
    --> m : 0 ≤ t * ψ x
    rcases le_or_gt (h x - t * ψ x) 0 with l | l
    --> l : h x - t * ψ x ≤ 0
    · simp [show k x = 0 from max_eq_left l, k0]
    --> l : 0 < h x - t * ψ x
    have n : x ∉ A := fun n => by linarith [w n]
    rw [show k x = _ from max_eq_right l.le]
    --> ⊢ 0 ≤ h x - t * ψ x ∧ h x - t * ψ x ≤ 1 ∧ (x ∈ insert y A → h x - t * ψ x = 0) ∧ 10 * (h x - t * ψ x) ≤ nb k x
    refine ⟨l.le, by linarith, by grind, ?_⟩
    --> ⊢ 10 * (h x - t * ψ x) ≤ nb k x
    have := c x n
    --> this : (nb ψ x + if x = y then 10 else 0) ≤ 10 * ψ x
    split_ifs at this <;> nlinarith [k1 x]
  --> ⊢ h y ≤ g * (nb k y / 10)
  · have : t ≤ nb k y / 10 := by nlinarith [k1 y, (e y).2.2.2]
    nlinarith

lemma hoelder (q : ℕ) (h a c : Fin 10 → ℝ) (H : ∀ s, 0 ≤ h s ∧ 0 ≤ a s ∧ 0 ≤ c s ∧
    h s ^ (q + 1) ≤ a s * c s ^ q) (hq : q ≠ 0) : (∑ s, h s) ^ (q + 1) ≤ (∑ s, a s) * (∑ s, c s) ^ q := by
  choose h0 a0 c0 H using H
  --> h0 : ∀ (s : Fin 10), 0 ≤ h s;  a0 : ∀ (s : Fin 10), 0 ≤ a s;  c0 : ∀ (s : Fin 10), 0 ≤ c s
  --> H : ∀ (s : Fin 10), h s ^ (q + 1) ≤ a s * c s ^ q
  have z (s) (e : c s = 0) : h s = 0 := by
    have := H s
    --> this : h s ^ (q + 1) ≤ a s * c s ^ q
    rw [e, zero_pow hq, mul_zero] at this
    --> this : h s ^ (q + 1) ≤ 0
    exact pow_eq_zero_iff q.succ_ne_zero |>.1 (this.antisymm (pow_nonneg (h0 s) _))
  obtain e | e := (sum_nonneg (s := univ) fun s _ => c0 s).eq_or_lt
  --> e : 0 = ∑ i, c i
  · simp [← e, hq, fun s => z s ((sum_eq_zero_iff_of_nonneg fun s _ => c0 s).1 e.symm s (mem_univ _))]
  --> e : 0 < ∑ i, c i
  set C := ∑ s, c s
  --> ⊢ (∑ s, h s) ^ (q + 1) ≤ (∑ s, a s) * C ^ q
  have := Real.pow_arith_mean_le_arith_mean_pow univ (c · / C) (fun s => h s * C / c s)
    (fun s _ => div_nonneg (c0 s) e.le) (by rw [← sum_div, div_self e.ne'])
    (fun s _ => by have := h0 s; have := c0 s; positivity) (q + 1)
  --> this : (∑ i, c i / C * (h i * C / c i)) ^ (q + 1) ≤ ∑ i, c i / C * (h i * C / c i) ^ (q + 1)
  rw [sum_mul]
  --> ⊢ (∑ s, h s) ^ (q + 1) ≤ ∑ i, a i * C ^ q
  refine le_trans (le_of_eq ?_) (this.trans (sum_le_sum fun s _ => ?_))
  --> ⊢ (∑ s, h s) ^ (q + 1) = (∑ i, c i / C * (h i * C / c i)) ^ (q + 1)
  · congr 2; ext s
    --> s : Fin 10  ⊢ h s = c s / C * (h s * C / c s)
    by_cases k : c s = 0
    --> k : c s = 0
    · simp [z s k]
    --> k : ¬c s = 0
    · field_simp
  --> s : Fin 10;  x✝ : s ∈ univ  ⊢ c s / C * (h s * C / c s) ^ (q + 1) ≤ a s * C ^ q
  obtain k | k := (c0 s).eq_or_lt
  --> k : 0 = c s
  · have := a0 s; rw [← k, zero_div, zero_mul]; /-> this : 0 ≤ a s  ⊢ 0 ≤ a s * C ^ q -/ positivity
  --> k : 0 < c s
  rw [div_pow, mul_pow]
  --> ⊢ c s / C * (h s ^ (q + 1) * C ^ (q + 1) / c s ^ (q + 1)) ≤ a s * C ^ q
  grw [H s]
  --> ⊢ c s / C * (a s * c s ^ q * C ^ (q + 1) / c s ^ (q + 1)) ≤ a s * C ^ q
  apply le_of_eq; field_simp; /-> ⊢ c s * a s * c s ^ q * C ^ (q + 1) = C * a s * c s ^ (q + 1) * C ^ q -/ ring

def Mach.known (M : Mach) (i : ℕ) : Set Site := {x | ∃ k < M.dep i, M.pt (M.site i k) = x}

theorem Mach.lower (M : Mach) (q : ℕ) (hq : q ≠ 0) (b g0 : ℝ) (hb : 0 < b) (g : ℕ → ℕ → ℝ)
    (gp : ∀ i s, 0 ≤ g i s) (G0 : Green ∅ 0 g0)
    (G : ∀ i < M.N, ∀ s : Fin 10, M.nxt i s / 16 < M.N → Green (M.known i) (step s) (g i s))
    (H : ∀ i < M.N, b ^ q * ∑ s : Fin 10, g i s ^ (q + 1) * M.V (M.nxt i s / 16) ≤ 10 ^ (q + 1) * M.V i) :
    b ≤ value := by
  have key (n) : ∀ i φ A h, M.Rep i φ A → Esc A h →
      (nb h (φ 0) / 10) ^ (q + 1) ≤ M.V i / (b ^ q) ^ n * (cnt n A (φ 0) : ℝ) ^ q := by
    induction n with
    | zero =>
      --> ⊢ ∀ (i : ℕ) (φ : Site → Site) (A : Set Site) (h : Site → ℝ), M.Rep i φ A → Esc A h → (nb h (φ 0) / 10) ^ (q + 1) ≤ ↑(M.V i) / (b ^ q) ^ 0 * ↑(cnt 0 A (φ 0)) ^ q
      intro i φ A h r e
      --> i : ℕ;  φ : Site → Site;  A : Set Site;  h : Site → ℝ;  r : M.Rep i φ A;  e : Esc A h
      have : nb h (φ 0) ≤ ∑ s : Fin 10, 1 := sum_le_sum fun _ _ => (e _).2.1
      have p := e.pos (φ 0)
      --> p : 0 ≤ nb h (φ 0)
      simp [cnt] at this ⊢
      --> this : nb h (φ 0) ≤ 10  ⊢ (nb h (φ 0) / 10) ^ (q + 1) ≤ ↑(M.V i)
      exact (pow_le_one₀ (by positivity) (by linarith)).trans (M.V1 r.2.1)
    | succ n ih =>
      --> ih : ∀ (i : ℕ) (φ : Site → Site) (A : Set Site) (h : Site → ℝ), M.Rep i φ A → Esc A h → (nb h (φ 0) / 10) ^ (q + 1) ≤ ↑(M.V i) / (b ^ q) ^ n * ↑(cnt n A (φ 0)) ^ q
      --> ⊢ ∀ (i : ℕ) (φ : Site → Site) (A : Set Site) (h : Site → ℝ), M.Rep i φ A → Esc A h → (nb h (φ 0) / 10) ^ (q + 1) ≤ ↑(M.V i) / (b ^ q) ^ (n + 1) * ↑(cnt (n + 1) A (φ 0)) ^ q
      intro i φ A h r e
      --> i : ℕ;  φ : Site → Site;  A : Set Site;  h : Site → ℝ;  r : M.Rep i φ A;  e : Esc A h
      rw [div_pow, div_le_iff₀' (by positivity)]
      --> ⊢ nb h (φ 0) ^ (q + 1) ≤ 10 ^ (q + 1) * (↑(M.V i) / (b ^ q) ^ (n + 1) * ↑(cnt (n + 1) A (φ 0)) ^ q)
      trans (∑ s : Fin 10, g i s ^ (q + 1) * M.V (M.nxt i s / 16) / (b ^ q) ^ n) * (cnt (n + 1) A (φ 0) : ℝ) ^ q
      --> ⊢ nb h (φ 0) ^ (q + 1) ≤ (∑ s, g i ↑s ^ (q + 1) * ↑(M.V (M.nxt i ↑s / 16)) / (b ^ q) ^ n) * ↑(cnt (n + 1) A (φ 0)) ^ q
      · rw [r.1.succ, nb, r.1.sum]
        --> ⊢ (∑ s, h (φ (0 + step s))) ^ (q + 1) ≤ … * (∑ s, if φ (step s) ∈ A then 0 else ↑(cnt n (insert (φ (step s)) A) (φ (step s)))) ^ q
        refine hoelder q _ _ _ (fun s => ?_) hq
        --> s : Fin 10
        --> ⊢ 0 ≤ h (φ (0 + step s)) ∧ 0 ≤ … ∧ (0 ≤ …) ∧ h (φ (0 + step s)) ^ (q + 1) ≤ g i ↑s ^ (q + 1) * ↑(M.V (M.nxt i ↑s / 16)) / (b ^ q) ^ n * (if φ (step s) ∈ A then 0 else ↑(cnt n (insert (φ (step s)) A) (φ (step s)))) ^ q
        have := gp i s
        --> this : 0 ≤ g i ↑s
        refine ⟨(e _).1, by positivity, by positivity, ?_⟩
        --> ⊢ h (φ (0 + step s)) ^ (q + 1) ≤ g i ↑s ^ (q + 1) * ↑(M.V (M.nxt i ↑s / 16)) / (b ^ q) ^ n * (if φ (step s) ∈ A then 0 else ↑(cnt n (insert (φ (step s)) A) (φ (step s)))) ^ q
        rw [zero_add]
        --> ⊢ h (φ (step s)) ^ (q + 1) ≤ …
        split_ifs with c
        --> c : φ (step s) ∈ A
        --> ⊢ h (φ (step s)) ^ (q + 1) ≤ g i ↑s ^ (q + 1) * ↑(M.V (M.nxt i ↑s / 16)) / (b ^ q) ^ n * 0 ^ q
        · simp [(e _).2.2.1 c, hq]
        --> c : φ (step s) ∉ A  ⊢ h (φ (step s)) ^ (q + 1) ≤ … * … ^ q
        obtain ⟨ψ, a, t, -⟩ := M.next r s c
        --> ψ : Site → Site;  a : ψ 0 = φ (step s);  t : M.Rep (M.nxt i ↑s / 16) ψ (insert (φ (step s)) A)
        obtain ⟨k, u, v⟩ := e.add c ((G i r.2.1 s t.2.1).map r.1 (by rintro _ ⟨k, hk, rfl⟩; /-> k : ℕ;  hk : k < M.dep i  ⊢ φ (M.pt (M.site i k)) ∈ A -/ exact r.2.2 k hk))
        --> k : Site → ℝ;  u : Esc (insert (φ (step s)) A) k
        --> v : h (φ (step s)) ≤ g i ↑s * (nb k (φ (step s)) / 10)
        have w := ih _ _ _ _ t u
        --> w : (nb k (ψ 0) / 10) ^ (q + 1) ≤ ↑(M.V (M.nxt i ↑s / 16)) / (b ^ q) ^ n * ↑(cnt n (insert (φ (step s)) A) (ψ 0)) ^ q
        rw [a] at w
        --> w : (nb k (φ (step s)) / 10) ^ (q + 1) ≤ … * ↑(cnt n (insert (φ (step s)) A) (φ (step s))) ^ q
        grw [pow_le_pow_left₀ (e _).1 v, mul_pow, w]
        --> ⊢ g i ↑s ^ (q + 1) * (↑(M.V (M.nxt i ↑s / 16)) / (b ^ q) ^ n * …) ≤ g i ↑s ^ (q + 1) * ↑(M.V (M.nxt i ↑s / 16)) / (b ^ q) ^ n * ↑(cnt n (insert (φ (step s)) A) (φ (step s))) ^ q
        apply le_of_eq; /-> ⊢ g i ↑s ^ (q + 1) * (↑(M.V (M.nxt i ↑s / 16)) / (b ^ q) ^ n * ↑(cnt n (insert (φ (step s)) A) (φ (step s))) ^ q) = g i ↑s ^ (q + 1) * ↑(M.V (M.nxt i ↑s / 16)) / (b ^ q) ^ n * ↑(cnt n (insert (φ (step s)) A) (φ (step s))) ^ q -/ ring
      --> ⊢ (∑ s, g i ↑s ^ (q + 1) * ↑(M.V (M.nxt i ↑s / 16)) / (b ^ q) ^ n) * ↑(cnt (n + 1) A (φ 0)) ^ q ≤ …
      · rw [← sum_div, ← mul_assoc, ← mul_div_assoc]
        --> ⊢ (∑ i_1, g i ↑i_1 ^ (q + 1) * ↑(M.V (M.nxt i ↑i_1 / 16))) / (b ^ q) ^ n * ↑(cnt (n + 1) A (φ 0)) ^ q ≤ 10 ^ (q + 1) * ↑(M.V i) / (b ^ q) ^ (n + 1) * ↑(cnt (n + 1) A (φ 0)) ^ q
        grw [← H i r.2.1]
        --> ⊢ … ≤ (b ^ q * ∑ s, g i ↑s ^ (q + 1) * ↑(M.V (M.nxt i ↑s / 16))) / (b ^ q) ^ (n + 1) * ↑(cnt (n + 1) A (φ 0)) ^ q
        rw [pow_succ' (b ^ q), mul_div_mul_left _ _ (by positivity)]
  obtain ⟨k, u, v⟩ := Esc.add (h := fun _ => 1) (by simp [Esc, nb]) (by simp) G0
  --> k : Site → ℝ;  u : Esc (insert 0 ∅) k;  v : 1 ≤ g0 * (nb k 0 / 10)
  have p : 0 < nb k 0 := (u.pos 0).lt_of_ne fun e => by norm_num [← e] at v
  refine lower_of (C := M.V 0 / (nb k 0 / 10) ^ (q + 1)) hq hb (by positivity) fun n => ?_
  --> n : ℕ  ⊢ (b ^ q) ^ n ≤ ↑(count n) ^ q * (↑(M.V 0) / (nb k 0 / 10) ^ (q + 1))
  have := key n _ _ _ k M.root (by simpa using u)
  --> this : (nb k (id 0) / 10) ^ (q + 1) ≤ ↑(M.V 0) / (b ^ q) ^ n * ↑(cnt n {0} (id 0)) ^ q
  rw [id, ← count_eq] at this
  --> this : (nb k 0 / 10) ^ (q + 1) ≤ ↑(M.V 0) / (b ^ q) ^ n * ↑(count n) ^ q
  field_simp at this ⊢
  --> this : (nb k 0 / 10) ^ (q + 1) * (b ^ q) ^ n ≤ ↑(M.V 0) * ↑(count n) ^ q
  --> ⊢ (nb k 0 / 10) ^ (q + 1) * (b ^ q) ^ n ≤ ↑(M.V 0) * ↑(count n) ^ q
  linarith

lemma minimum {A : Set Site} {f : Site → ℝ} {c} (hc : 0 ≤ c) (t : Tendsto f cofinite (𝓝 c))
    (a : ∀ x ∈ A, 0 ≤ f x) (b : ∀ x ∉ A, nb f x ≤ 10 * f x) (z) : 0 ≤ f z := by
  by_contra! hz
  --> hz : f z < 0  ⊢ False
  have F : {x | f x ≤ f z}.Finite := by simpa using t.eventually (lt_mem_nhds (hz.trans_le hc))
  obtain ⟨x, hx, m⟩ := Set.exists_min_image _ (fun x => toLex (f x, -x.1)) F ⟨z, le_refl (f z)⟩
  --> x : Site;  hx : x ∈ {x | f x ≤ f z};  m : ∀ b ∈ {x | f x ≤ f z}, toLex (f x, -x.1) ≤ toLex (f b, -b.1)
  simp only [Set.mem_setOf_eq, Prod.Lex.toLex_le_toLex] at hx m
  --> hx : f x ≤ f z;  m : ∀ (b : Site), f b ≤ f z → f x < f b ∨ f x = f b ∧ -x.1 ≤ -b.1
  have : ∑ s : Fin 10, f x < nb f x := by
    refine sum_lt_sum (fun s _ => by have := m (x + step s); grind) ⟨0, by simp, ?_⟩
    --> ⊢ f x < f (x + step 0)
    have := m (x + step 0)
    --> this : f (x + step 0) ≤ f z → f x < f (x + step 0) ∨ f x = f (x + step 0) ∧ -x.1 ≤ -(x + step 0).1
    have : (x + step 0).1 = x.1 + 1 := rfl
    grind
  simp at this
  --> this : 10 * f x < nb f x
  linarith [b x fun h => by linarith [a x h]]

structure Ker (p m : Site → ℝ) : Prop where
  tp : Tendsto p cofinite (𝓝 0)
  tm : Tendsto m cofinite (𝓝 0)
  ineq : ∀ x, nb p x + (if x = 0 then 10 else 0) ≤ 10 * p x ∧ 10 * m x ≤ nb m x + (if x = 0 then 10 else 0)

lemma Ker.green {p m} (K : Ker p m) (n : ℕ) (a : ℕ → Site) (e : ℕ → ℝ) (y : Site) (c g : ℝ)
    (he : ∀ k, 0 ≤ e k) (hc : 0 ≤ c) (h : ∀ l < n, ∑ k ∈ range n, e k * m (a l - a k) ≤ c + p (a l - y))
    (hg : c + p (y - y) - ∑ k ∈ range n, e k * m (y - a k) ≤ g) : Green {x | ∃ k < n, a k = x} y g := by
  let f x := c + p (x - y) - ∑ k ∈ range n, e k * m (x - a k)
  have s (x) (hx : ¬∃ k < n, a k = x) : nb f x + (if x = y then 10 else 0) ≤ 10 * f x := by
    have u := (K.ineq (x - y)).1
    --> u : (nb p (x - y) + if x - y = 0 then 10 else 0) ≤ 10 * p (x - y)
    have v : 10 * ∑ k ∈ range n, e k * m (x - a k) ≤ ∑ s, ∑ k ∈ range n, e k * m (x - a k + step s) := by
      rw [sum_comm, mul_sum]
      --> ⊢ ∑ i ∈ range n, 10 * (e i * m (x - a i)) ≤ ∑ y ∈ range n, ∑ x_1, e y * m (x - a y + step x_1)
      gcongr with k hk
      --> k : ℕ;  hk : k ∈ range n  ⊢ 10 * (e k * m (x - a k)) ≤ ∑ x_1, e k * m (x - a k + step x_1)
      have := (K.ineq (x - a k)).2
      --> this : 10 * m (x - a k) ≤ nb m (x - a k) + if x - a k = 0 then 10 else 0
      rw [if_neg fun e => hx ⟨k, mem_range.1 hk, (sub_eq_zero.1 e).symm⟩, nb] at this
      --> this : 10 * m (x - a k) ≤ ∑ s, m (x - a k + step s) + 0
      rw [← mul_sum]
      --> ⊢ 10 * (e k * m (x - a k)) ≤ e k * ∑ i, m (x - a k + step i)
      nlinarith [he k]
    simp only [sub_eq_zero, nb, sub_add_eq_add_sub] at u v
    --> u : (∑ x_1, p (x + step x_1 - y) + if x = y then 10 else 0) ≤ 10 * p (x - y)
    --> v : 10 * ∑ k ∈ range n, e k * m (x - a k) ≤ ∑ x_1, ∑ x_2 ∈ range n, e x_2 * m (x + step x_1 - a x_2)
    simp [nb, f, sum_add_distrib]
    --> ⊢ (10 * c + ∑ x_1, p (x + step x_1 - y) - ∑ x_1, ∑ k ∈ range n, e k * m (x + step x_1 - a k) + if x = y then 10 else 0) ≤ 10 * (c + p (x - y) - ∑ k ∈ range n, e k * m (x - a k))
    linarith
  have t (z : Site) : Tendsto (· - z) cofinite cofinite := sub_left_injective.tendsto_cofinite
  refine ⟨f, minimum (A := {x | ∃ k < n, a k = x}) hc ?_ ?_ fun x hx => ?_, hg, s⟩
  --> ⊢ Tendsto f cofinite (𝓝 c)
  · simpa using ((K.tp.comp (t y)).const_add c).sub
      (tendsto_finset_sum (range n) fun k _ => (K.tm.comp (t (a k))).const_mul (e k))
  --> ⊢ ∀ x ∈ {x | ∃ k < n, a k = x}, 0 ≤ f x
  · rintro _ ⟨l, hl, rfl⟩
    --> l : ℕ;  hl : l < n  ⊢ 0 ≤ f (a l)
    exact sub_nonneg.2 (h l hl)
  --> x : Site;  hx : x ∉ {x | ∃ k < n, a k = x}  ⊢ nb f x ≤ 10 * f x
  · have := s x hx
    --> this : (nb f x + if x = y then 10 else 0) ≤ 10 * f x
    split_ifs at this <;> linarith

end Saw

end

section -- L.Far

namespace Saw
open Problem Finset Filter Topology

def qf (x : Site) : ℝ := 4 * (x.1 : ℝ) ^ 2 + 4 * (x.2.2 : ℝ) ^ 2 + (2 * x.2.1 - x.1 - x.2.2 : ℝ) ^ 2

lemma qf_box {x : Site} (n : ℕ) (h : 3 * qf x < 8 * (n : ℝ) ^ 2) : |x.1| < n ∧ |x.2.1| < n ∧ |x.2.2| < n := by
  obtain ⟨a, b, c⟩ := x
  --> a b c : ℤ;  h : 3 * qf (a, b, c) < 8 * ↑n ^ 2
  --> ⊢ |(a, b, c).1| < ↑n ∧ |(a, b, c).2.1| < ↑n ∧ |(a, b, c).2.2| < ↑n
  simp only [qf] at h ⊢
  --> h : 3 * (4 * ↑a ^ 2 + 4 * ↑c ^ 2 + (2 * ↑b - ↑a - ↑c) ^ 2) < 8 * ↑n ^ 2
  --> ⊢ |a| < ↑n ∧ |b| < ↑n ∧ |c| < ↑n
  norm_cast at h
  --> h : 3 * (4 * a ^ 2 + 4 * c ^ 2 + (2 * b - a - c) ^ 2) < ↑(8 * n ^ 2)
  push_cast at h
  --> h : 3 * (4 * a ^ 2 + 4 * c ^ 2 + (2 * b - a - c) ^ 2) < 8 * ↑n ^ 2
  refine ⟨?_, ?_, ?_⟩ <;> refine abs_lt_of_sq_lt_sq ?_ (by omega) <;>
    nlinarith [sq_nonneg (2 * b - a - c), sq_nonneg a, sq_nonneg c, sq_nonneg (a - c), sq_nonneg (2 * b - 3 * a - 3 * c)]

lemma qf_top : Tendsto qf cofinite atTop := by
  refine tendsto_atTop.2 fun r => ?_
  --> r : ℝ  ⊢ ∀ᶠ (a : Site) in cofinite, r ≤ qf a
  obtain ⟨n, hn⟩ := exists_nat_gt r
  --> n : ℕ;  hn : r < ↑n
  refine (Set.finite_Icc ((-n, -n, -n) : Site) (n, n, n)).subset fun x (hx : ¬ r ≤ _) => ?_
  --> x : ℤ × ℤ × ℤ;  hx : ¬r ≤ qf x  ⊢ x ∈ Set.Icc (-↑n, -↑n, -↑n) (↑n, ↑n, ↑n)
  have := qf_box (x := x) (n + 1) (by push_cast; /-> ⊢ 3 * qf x < 8 * (↑n + 1) ^ 2 -/ nlinarith [n.cast_nonneg (α := ℝ)])
  --> this : |x.1| < ↑(n + 1) ∧ |x.2.1| < ↑(n + 1) ∧ |x.2.2| < ↑(n + 1)
  simp only [abs_lt, Set.mem_Icc, Prod.le_def] at this ⊢
  --> this : (-↑(n + 1) < x.1 ∧ x.1 < ↑(n + 1)) ∧ (-↑(n + 1) < x.2.1 ∧ x.2.1 < ↑(n + 1)) ∧ -↑(n + 1) < x.2.2 ∧ x.2.2 < ↑(n + 1)
  --> ⊢ (-↑n ≤ x.1 ∧ -↑n ≤ x.2.1 ∧ -↑n ≤ x.2.2) ∧ x.1 ≤ ↑n ∧ x.2.1 ≤ ↑n ∧ x.2.2 ≤ ↑n
  omega

noncomputable def tay (k t : ℝ) : ℝ := 1 - t / 2 + 3 / 8 * t ^ 2 - 5 / 16 * t ^ 3 + k * t ^ 4

lemma tay1 {r : ℝ} (a : 0.97 ≤ r) (b : r ≤ 1.03) : tay (1 / 4) (r ^ 2 - 1) * r ≤ 1 ∧ 1 ≤ tay (29 / 100) (r ^ 2 - 1) * r := by
  have e (k) : tay k (r ^ 2 - 1) * r = 1 + (r - 1) ^ 4 * (k * r * (r + 1) ^ 4 - (5 * r ^ 3 + 20 * r ^ 2 + 29 * r + 16) / 16) := by
    unfold tay; /-> ⊢ (1 - (r ^ 2 - 1) / 2 + 3 / 8 * (r ^ 2 - 1) ^ 2 - 5 / 16 * (r ^ 2 - 1) ^ 3 + k * (r ^ 2 - 1) ^ 4) * r = … -/ ring
  rw [e, e]
  --> ⊢ 1 + (r - 1) ^ 4 * (1 / 4 * r * (r + 1) ^ 4 - (5 * r ^ 3 + 20 * r ^ 2 + 29 * r + 16) / 16) ≤ 1 ∧ 1 ≤ 1 + (r - 1) ^ 4 * (29 / 100 * r * (r + 1) ^ 4 - (5 * r ^ 3 + 20 * r ^ 2 + 29 * r + 16) / 16)
  obtain ⟨d, h, rfl⟩ := exists_nonneg_add_of_le a
  --> d : ℝ;  h : 0 ≤ d;  a : 0.97 ≤ 0.97 + d;  b : 0.97 + d ≤ 1.03
  --> e : ∀ (k : ℝ), tay k ((0.97 + d) ^ 2 - 1) * (0.97 + d) = 1 + (0.97 + d - 1) ^ 4 * (k * (0.97 + d) * (0.97 + d + 1) ^ 4 - (5 * (0.97 + d) ^ 3 + 20 * (0.97 + d) ^ 2 + 29 * (0.97 + d) + 16) / 16)
  --> ⊢ 1 + (0.97 + d - 1) ^ 4 * (1 / 4 * (0.97 + d) * (0.97 + d + 1) ^ 4 - (5 * (0.97 + d) ^ 3 + 20 * (0.97 + d) ^ 2 + 29 * (0.97 + d) + 16) / 16) ≤ 1 ∧ 1 ≤ 1 + (0.97 + d - 1) ^ 4 * (29 / 100 * (0.97 + d) * (0.97 + d + 1) ^ 4 - (5 * (0.97 + d) ^ 3 + 20 * (0.97 + d) ^ 2 + 29 * (0.97 + d) + 16) / 16)
  have u (n) := pow_nonneg h n
  --> u : ∀ (n : ℕ), 0 ≤ d ^ n
  have v := pow_le_pow_left₀ h (show d ≤ 3 / 50 by linarith)
  --> v : ∀ (n : ℕ), d ^ n ≤ (3 / 50) ^ n
  refine ⟨add_le_of_nonpos_right (mul_nonpos_of_nonneg_of_nonpos (by positivity) ?_),
    le_add_of_nonneg_right (mul_nonneg (by positivity) ?_)⟩
  --> ⊢ 1 / 4 * (0.97 + d) * (0.97 + d + 1) ^ 4 - (5 * (0.97 + d) ^ 3 + 20 * (0.97 + d) ^ 2 + 29 * (0.97 + d) + 16) / 16 ≤ 0
  · linarith [v 2, v 3, v 4, v 5]
  --> ⊢ 0 ≤ 29 / 100 * (0.97 + d) * (0.97 + d + 1) ^ 4 - (5 * (0.97 + d) ^ 3 + 20 * (0.97 + d) ^ 2 + 29 * (0.97 + d) + 16) / 16
  · linarith [u 2, u 3, u 4, u 5]

lemma tay2 {u d : ℝ} (a : 9000 ≤ u) (b : d ^ 2 ≤ 27 * u) :
    tay (1 / 4) (d / u) / √u ≤ 1 / √(u + d) ∧ 1 / √(u + d) ≤ tay (29 / 100) (d / u) / √u := by
  have p : 0 < u := by linarith
  obtain ⟨c, e⟩ := abs_le_of_sq_le_sq' (a := d / u) (b := 0.055)
    (by rw [div_pow, div_le_iff₀ (by positivity)]; nlinarith) (by norm_num)
  --> c : -55e-3 ≤ d / u;  e : d / u ≤ 55e-3
  have l : 0.97 ≤ √(1 + d / u) := Real.le_sqrt_of_sq_le (by linarith)
  have := tay1 l (Real.sqrt_le_iff.2 ⟨by norm_num, by linarith⟩)
  --> this : tay (1 / 4) (√(1 + d / u) ^ 2 - 1) * √(1 + d / u) ≤ 1 ∧ 1 ≤ tay (29 / 100) (√(1 + d / u) ^ 2 - 1) * √(1 + d / u)
  rw [Real.sq_sqrt (by linarith), add_sub_cancel_left] at this
  --> this : tay (1 / 4) (d / u) * √(1 + d / u) ≤ 1 ∧ 1 ≤ tay (29 / 100) (d / u) * √(1 + d / u)
  rwa [show u + d = (1 + d / u) * u by field_simp, Real.sqrt_mul' _ p.le, ← div_div,
    div_le_div_iff_of_pos_right (by positivity), div_le_div_iff_of_pos_right (by positivity),
    le_div_iff₀ (by linarith), div_le_iff₀ (by linarith)]

lemma qf_step (x s) (h : 9000 ≤ qf x) : (qf (x + step s) - qf x) ^ 2 ≤ 23 * qf x := by
  have k : qf (step s) ≤ 5 := by fin_cases s <;> norm_num [qf, step]
  have (a b c d e f : ℝ) (h : 9000 ≤ 4*a^2+4*b^2+c^2) (k : 4*d^2+4*e^2+f^2 ≤ 5) :
      (2*(4*a*d+4*b*e+c*f)+(4*d^2+4*e^2+f^2))^2 ≤ 23*(4*a^2+4*b^2+c^2) := by
    have : (4*a*d+4*b*e+c*f)^2 ≤ (4*a^2+4*b^2+c^2)*(4*d^2+4*e^2+f^2) := by
      linarith [sq_nonneg (a*e-b*d), sq_nonneg (a*f-c*d), sq_nonneg (b*f-c*e)]
    grw [k] at this
    --> this : (4 * a * d + 4 * b * e + c * f) ^ 2 ≤ (4 * a ^ 2 + 4 * b ^ 2 + c ^ 2) * 5
    linarith [sq_nonneg (4*a*d+4*b*e+c*f-5*(4*d^2+4*e^2+f^2)), pow_le_pow_left₀ (by positivity) k 2]
  refine le_trans (le_of_eq ?_) (this _ _ _ _ _ _ h k)
  --> ⊢ (qf (x + step s) - qf x) ^ 2 = (2 * (4 * ↑x.1 * ↑(step s).1 + 4 * ↑x.2.2 * ↑(step s).2.2 + (2 * ↑x.2.1 - ↑x.1 - ↑x.2.2) * (2 * ↑(step s).2.1 - ↑(step s).1 - ↑(step s).2.2)) + (4 * ↑(step s).1 ^ 2 + 4 * ↑(step s).2.2 ^ 2 + (2 * ↑(step s).2.1 - ↑(step s).1 - ↑(step s).2.2) ^ 2)) ^ 2
  simp only [qf, Prod.fst_add, Prod.snd_add]; push_cast; /-> ⊢ (4 * (↑x.1 + ↑(step s).1) ^ 2 + 4 * (↑x.2.2 + ↑(step s).2.2) ^ 2 + (2 * (↑x.2.1 + ↑(step s).2.1) - (↑x.1 + ↑(step s).1) - (↑x.2.2 + ↑(step s).2.2)) ^ 2 - (4 * ↑x.1 ^ 2 + 4 * ↑x.2.2 ^ 2 + (2 * ↑x.2.1 - ↑x.1 - ↑x.2.2) ^ 2)) ^ 2 = … -/ ring

lemma moments (x) : ∃ m n : ℝ, 864 * qf x ≤ m ∧ m ≤ 960 * qf x + 1128 ∧ 512 * qf x ^ 2 ≤ n ∧
    n ≤ 1024 * (qf x + 5) ^ 2 ∧ ∀ k u, ∑ s, tay k ((qf (x + step s) - qf x) / u) =
      10 - 24 / u + (24 * qf x + 87) / u ^ 2 - 5 / 16 * m / u ^ 3 + k * n / u ^ 4 := by
  obtain ⟨a, b, c⟩ := x
  --> a b c : ℤ
  --> ⊢ ∃ m n, 864 * qf (a, b, c) ≤ m ∧ m ≤ 960 * qf (a, b, c) + 1128 ∧ 512 * qf (a, b, c) ^ 2 ≤ n ∧ n ≤ 1024 * (qf (a, b, c) + 5) ^ 2 ∧ ∀ (k u : ℝ), ∑ s, tay k ((qf ((a, b, c) + step s) - qf (a, b, c)) / u) = 10 - 24 / u + (24 * qf (a, b, c) + 87) / u ^ 2 - 5 / 16 * m / u ^ 3 + k * n / u ^ 4
  obtain ⟨h, e⟩ : ∃ h : ℝ, (b : ℝ) = (h + a + c) / 2 := ⟨2 * b - a - c, by ring⟩
  refine ⟨∑ s, (qf ((a, b, c) + step s) - qf (a, b, c)) ^ 3, ∑ s, (qf ((a, b, c) + step s) - qf (a, b, c)) ^ 4, ?_⟩
  simp [Fin.sum_univ_succ, step, qf, e, tay]
  generalize (a : ℝ) = a
  --> e : ↑b = (h + ↑a✝ + ↑c) / 2;  a : ℝ  ⊢ (long)
  generalize (c : ℝ) = c
  --> e : ↑b = (h + ↑a✝ + ↑c✝) / 2;  c : ℝ  ⊢ (long)
  refine ⟨?_, ?_, ?_, ?_, fun k u => by ring⟩ <;>
    linarith [sq_nonneg a, sq_nonneg c, sq_nonneg h, sq_nonneg (a*c), sq_nonneg (a*h), sq_nonneg (c*h), sq_nonneg (h*h), sq_nonneg (a^2-c^2)]

noncomputable def base (b : ℝ) (x : Site) : ℝ := 1 / √(max (qf x + b) 1)

lemma qf_far {x} (h : 10500 ≤ qf x) (s) : 10000 ≤ qf (x + step s) := by
  by_contra! c
  --> c : qf (x + step s) < 10000  ⊢ False
  nlinarith [qf_step x s (by linarith)]

lemma far {x} (h : 10500 ≤ qf x) : nb (base 5) x ≤ 10 * base 5 x ∧ 10 * base (-5) x ≤ nb (base (-5)) x := by
  obtain ⟨m, n, m1, m2, n1, n2, e⟩ := moments x
  --> m n : ℝ;  m1 : 864 * qf x ≤ m;  m2 : m ≤ 960 * qf x + 1128;  n1 : 512 * qf x ^ 2 ≤ n
  --> n2 : n ≤ 1024 * (qf x + 5) ^ 2
  --> e : ∀ (k u : ℝ), ∑ s, tay k ((qf (x + step s) - qf x) / u) = 10 - 24 / u + (24 * qf x + 87) / u ^ 2 - 5 / 16 * m / u ^ 3 + k * n / u ^ 4
  have B (b y) (hb : -5 ≤ b) (hy : 10000 ≤ qf y) : base b y = 1 / √(qf x + b + (qf y - qf x)) := by
    rw [base, max_eq_left (by linarith)]; /-> ⊢ 1 / √(qf y + b) = 1 / √(qf x + b + (qf y - qf x)) -/ ring_nf
  have T (b s) (hb : -5 ≤ b) := tay2 (u := qf x + b) (by linarith) ((qf_step x s (by linarith)).trans (by linarith))
  --> T : ∀ (b : ℝ) (s : Fin 10), -5 ≤ b → tay (1 / 4) ((qf (x + step s) - qf x) / (qf x + b)) / √(qf x + b) ≤ 1 / √(qf x + b + (qf (x + step s) - qf x)) ∧ 1 / √(qf x + b + (qf (x + step s) - qf x)) ≤ tay (29 / 100) ((qf (x + step s) - qf x) / (qf x + b)) / √(qf x + b)
  simp only [nb, B 5 _ (by norm_num) (qf_far h _), B _ _ le_rfl (qf_far h _), B 5 x (by norm_num) (by linarith),
    B _ x le_rfl (by linarith), sub_self, add_zero, mul_one_div]
  --> ⊢ ∑ x_1, 1 / √(qf x + 5 + (qf (x + step x_1) - qf x)) ≤ 10 / √(qf x + 5) ∧ 10 / √(qf x + -5) ≤ ∑ x_1, 1 / √(qf x + -5 + (qf (x + step x_1) - qf x))
  refine ⟨(sum_le_sum fun s _ => (T 5 s (by norm_num)).2).trans ?_, le_trans ?_ (sum_le_sum fun s _ => (T _ s le_rfl).1)⟩
  --> ⊢ ∑ i, tay (29 / 100) ((qf (x + step i) - qf x) / (qf x + 5)) / √(qf x + 5) ≤ 10 / √(qf x + 5)
  all_goals
    rw [← sum_div, e]
    gcongr
    generalize k : qf x + _ = u
    have : 10000 < u := by linarith
    rw [eq_sub_of_add_eq k] at m1 m2 n1 n2 ⊢
    clear * - m1 m2 n1 n2 this
    field_simp
    nlinarith

noncomputable def kern (a b : ℝ) (c : Site → ℝ) (x : Site) : ℝ := a * base b x + if qf x < 10000 then c x else 0

lemma kern_lim (a b c) : Tendsto (kern a b c) cofinite (𝓝 0) := by
  have : Tendsto (base b) cofinite (𝓝 0) := tendsto_const_nhds.div_atTop <| Real.tendsto_sqrt_atTop.comp <|
    tendsto_atTop_mono (fun _ => le_max_left _ _) (tendsto_atTop_add_const_right _ b qf_top)
  refine (mul_zero a ▸ this.const_mul a).congr' ((qf_top.eventually_ge_atTop 10000).mono fun x h => ?_)
  --> x : Site;  h : 10000 ≤ qf x  ⊢ a * base b x = kern a b c x
  simp [kern, h.not_gt]

lemma ker_of {a b c d p m} (ha : 0 ≤ a) (hb : 0 ≤ b) (hp : p = kern a 5 c) (hm : m = kern b (-5) d)
    (H : ∀ i < 140, ∀ j < 140, ∀ k < 140, ∀ x : Site, x = (((i : ℕ) : ℤ) - 69, ((j : ℕ) : ℤ) - 69, ((k : ℕ) : ℤ) - 69) → qf x < 10500 →
      nb p x + (if x = 0 then 10 else 0) ≤ 10 * p x ∧ 10 * m x ≤ nb m x + (if x = 0 then 10 else 0)) : Ker p m := by
  subst hp hm
  --> H : ∀ i < 140, ∀ j < 140, ∀ k < 140, ∀ (x : Site), x = (↑i - 69, ↑j - 69, ↑k - 69) → qf x < 10500 → (nb (kern a 5 c) x + if x = 0 then 10 else 0) ≤ 10 * kern a 5 c x ∧ 10 * kern b (-5) d x ≤ nb (kern b (-5) d) x + if x = 0 then 10 else 0
  --> ⊢ Ker (kern a 5 c) (kern b (-5) d)
  refine ⟨kern_lim _ _ _, kern_lim _ _ _, fun x => ?_⟩
  --> x : Site
  --> ⊢ (nb (kern a 5 c) x + if x = 0 then 10 else 0) ≤ 10 * kern a 5 c x ∧ 10 * kern b (-5) d x ≤ nb (kern b (-5) d) x + if x = 0 then 10 else 0
  rcases lt_or_ge (qf x) 10500 with h | h
  --> h : qf x < 10500
  · have := qf_box (x := x) 69 (by push_cast; /-> ⊢ 3 * qf x < 8 * 69 ^ 2 -/ linarith)
    --> this : |x.1| < ↑69 ∧ |x.2.1| < ↑69 ∧ |x.2.2| < ↑69
    simp only [abs_lt] at this
    --> this : (-↑69 < x.1 ∧ x.1 < ↑69) ∧ (-↑69 < x.2.1 ∧ x.2.1 < ↑69) ∧ -↑69 < x.2.2 ∧ x.2.2 < ↑69
    exact H (x.1 + 69).toNat (by omega) (x.2.1 + 69).toNat (by omega) (x.2.2 + 69).toNat (by omega) x (by ext <;> dsimp only <;> omega) h
  --> h : 10500 ≤ qf x
  have : x ≠ 0 := by rintro rfl; /-> h : 10500 ≤ qf 0  ⊢ False -/ norm_num [qf] at h
  obtain ⟨u, v⟩ := far h
  --> u : nb (base 5) x ≤ 10 * base 5 x;  v : 10 * base (-5) x ≤ nb (base (-5)) x
  simp only [nb, kern, this, (qf_far h _).not_gt, show ¬qf x < 10000 by linarith, if_false, add_zero, ← mul_sum] at u v ⊢
  --> u : ∑ s, base 5 (x + step s) ≤ 10 * base 5 x;  v : 10 * base (-5) x ≤ ∑ s, base (-5) (x + step s)
  --> ⊢ a * ∑ i, base 5 (x + step i) ≤ 10 * (a * base 5 x) ∧ 10 * (b * base (-5) x) ≤ b * ∑ i, base (-5) (x + step i)
  constructor <;> nlinarith

end Saw

end

section -- L.Main


namespace Saw
open Problem Finset Numerics

noncomputable def Gam (t : ℕ) : Site → ℝ :=
  kern (amp t) (10 * t - 5) fun x => co t (x.1 + 70).toNat (x.2.1 + 70).toNat (x.2.2 + 70).toNat

lemma Q_eq (a b c) : Q a b c = qf (a - 70, b - 70, c - 70) := by simp [Q, qf]; /-> ⊢ (2 * ↑b - ↑a - ↑c) ^ 2 = (2 * (↑b - 70) - (↑a - 70) - (↑c - 70)) ^ 2 -/ ring

lemma gam_eq (t a b c) : gam t a b c = Gam t (a - 70, b - 70, c - 70) := by simp [gam, Gam, kern, base, Q_eq]

lemma isKer (F : Facts) : Ker (Gam 1) (Gam 0) := by
  obtain ⟨a, b, c⟩ := F.2.1
  --> a : 0 ≤ amp 1;  b : 0 ≤ amp 0
  refine ker_of a b (by unfold Gam; norm_num; rfl) (by unfold Gam; norm_num; rfl) ?_
  --> ⊢ ∀ i < 140, ∀ j < 140, ∀ k < 140, ∀ (x : Site), x = (↑i - 69, ↑j - 69, ↑k - 69) → qf x < 10500 → (nb (Gam 1) x + if x = 0 then 10 else 0) ≤ 10 * Gam 1 x ∧ 10 * Gam 0 x ≤ nb (Gam 0) x + if x = 0 then 10 else 0
  rintro i hi j hj k hk _ rfl h
  --> i : ℕ;  hi : i < 140;  j : ℕ;  hj : j < 140;  k : ℕ;  hk : k < 140
  --> h : qf (↑i - 69, ↑j - 69, ↑k - 69) < 10500
  --> ⊢ (nb (Gam 1) (↑i - 69, ↑j - 69, ↑k - 69) + if (↑i - 69, ↑j - 69, ↑k - 69) = 0 then 10 else 0) ≤ 10 * Gam 1 (↑i - 69, ↑j - 69, ↑k - 69) ∧ 10 * Gam 0 (↑i - 69, ↑j - 69, ↑k - 69) ≤ nb (Gam 0) (↑i - 69, ↑j - 69, ↑k - 69) + if (↑i - 69, ↑j - 69, ↑k - 69) = 0 then 10 else 0
  have c := c i hi j hj k hk
  have e : (((i : ℤ) - 69, (j : ℤ) - 69, (k : ℤ) - 69) = 0) ↔ i = 69 ∧ j = 69 ∧ k = 69 := by simp; /-> ⊢ ↑i - 69 = 0 ∧ ↑j - 69 = 0 ∧ ↑k - 69 = 0 ↔ i = 69 ∧ j = 69 ∧ k = 69 -/ omega
  simp only [e]
  --> ⊢ (… + if i = 69 ∧ j = 69 ∧ k = 69 then 10 else 0) ≤ … ∧ … ≤ … + if i = 69 ∧ j = 69 ∧ k = 69 then 10 else 0
  simp [Q_eq, gam_eq] at c
  simp [nb, Fin.sum_univ_succ, step]
  ring_nf at c h ⊢
  --> h : qf (-69 + ↑i, -69 + ↑j, -69 + ↑k) < 10500  ⊢ (long)
  exact c.resolve_left h.not_ge

noncomputable def mach (F : Facts) : Mach :=
  ⟨⟨_, _, _, _, _, _, F.1⟩, _, _, _, _, has, _, bad, fun _ _ => rfl, fun _ _ _ _ => rfl, F.2.2.2.2.2.1⟩

lemma Kb (F : Facts) {a b} (ha : a < NS) (hb : b < NS) :
    Gam 1 ((mach F).pt a - (mach F).pt b) ∈ Set.Icc (((K1 a b : ℝ) - 1) / 268435456) (K1 a b / 268435456) ∧
    Gam 0 ((mach F).pt a - (mach F).pt b) ∈ Set.Icc ((K0 a b : ℝ) / 268435456) ((K0 a b + 1) / 268435456) := by
  obtain ⟨-, -, -, h⟩ := F.2.2.1.2 a ha b hb
  --> h : gam 1 (cx a + 70 - cx b) (cy a + 70 - cy b) (cz a + 70 - cz b) * 268435456 ≤ ↑(K1 a b) ∧ ↑(K1 a b) ≤ gam 1 (cx a + 70 - cx b) (cy a + 70 - cy b) (cz a + 70 - cz b) * 268435456 + 1 ∧ ↑(K0 a b) ≤ gam 0 (cx a + 70 - cx b) (cy a + 70 - cy b) (cz a + 70 - cz b) * 268435456 ∧ gam 0 (cx a + 70 - cx b) (cy a + 70 - cy b) (cz a + 70 - cz b) * 268435456 ≤ ↑(K0 a b) + 1
  obtain ⟨_, _, _, -⟩ := F.2.2.1.2 b hb b hb
  --> left✝² : cx b < 64;  left✝¹ : cy b < 64;  left✝ : cz b < 64
  have (t : ℕ) : gam t (cx a + 70 - cx b) (cy a + 70 - cy b) (cz a + 70 - cz b) = Gam t ((mach F).pt a - (mach F).pt b) := by
    rw [gam_eq]; congr 1; simp only [Geo.pt, mach, Prod.mk_sub_mk, Prod.ext_iff]; /-> ⊢ ↑(cx a + 70 - cx b) - 70 = ↑(cx a) - 32 - (↑(cx b) - 32) ∧ ↑(cy a + 70 - cy b) - 70 = ↑(cy a) - 32 - (↑(cy b) - 32) ∧ ↑(cz a + 70 - cz b) - 70 = ↑(cz a) - 32 - (↑(cz b) - 32) -/ omega
  simp only [this] at h
  --> h : Gam 1 ((mach F).pt a - (mach F).pt b) * 268435456 ≤ ↑(K1 a b) ∧ ↑(K1 a b) ≤ Gam 1 ((mach F).pt a - (mach F).pt b) * 268435456 + 1 ∧ ↑(K0 a b) ≤ Gam 0 ((mach F).pt a - (mach F).pt b) * 268435456 ∧ Gam 0 ((mach F).pt a - (mach F).pt b) * 268435456 ≤ ↑(K0 a b) + 1
  obtain ⟨_, _, _, _⟩ := h
  --> left✝² : Gam 1 ((mach F).pt a - (mach F).pt b) * 268435456 ≤ ↑(K1 a b)
  --> left✝¹ : ↑(K1 a b) ≤ Gam 1 ((mach F).pt a - (mach F).pt b) * 268435456 + 1
  --> left✝ : ↑(K0 a b) ≤ Gam 0 ((mach F).pt a - (mach F).pt b) * 268435456
  --> right✝ : Gam 0 ((mach F).pt a - (mach F).pt b) * 268435456 ≤ ↑(K0 a b) + 1
  constructor <;> constructor <;> linarith

lemma green0 (F : Facts) (n : ℕ) (a : ℕ → Site) (y) : Green {x | ∃ k < n, a k = x} y (1 + 65535 / 131072) := by
  have K := isKer F
  --> K : Ker (Gam 1) (Gam 0)
  have z : 0 < NS := by have := F.1.1; /-> this : 10 < NS -/ omega
  refine K.green n a 0 y 0 _ (by simp) le_rfl (fun l _ => ?_) ?_
  --> l : ℕ;  x✝ : l < n  ⊢ ∑ k ∈ range n, 0 k * Gam 0 (a l - a k) ≤ 0 + Gam 1 (a l - y)
  · simpa using minimum (A := ∅) le_rfl K.tp (by simp) (fun x _ => by have := (K.ineq x).1; split_ifs at this <;> linarith) _
  --> ⊢ 0 + Gam 1 (y - y) - ∑ k ∈ range n, 0 k * Gam 0 (y - a k) ≤ 1 + 65535 / 131072
  have u := (Kb F z z).1.2
  --> u : Gam 1 ((mach F).pt 0 - (mach F).pt 0) ≤ ↑(K1 0 0) / 268435456
  have v := (Nat.cast_le (α := ℝ)).2 F.2.2.1.1
  --> v : ↑(K1 0 0) ≤ ↑400000000
  simp only [sub_self, Nat.cast_ofNat] at u v
  --> v : ↑(K1 0 0) ≤ 400000000;  u : Gam 1 0 ≤ ↑(K1 0 0) / 268435456
  simp; /-> ⊢ Gam 1 0 ≤ 1 + 65535 / 131072 -/ linarith

lemma term_le {C n l : ℕ} {f g : ℕ → ℕ} (h : C = ∑ l ∈ range n, (f l - g l)) (hl : l < n) : f l ≤ C + g l :=
  h ▸ tsub_le_iff_right.1 (single_le_sum (f := fun l => f l - g l) (by simp) (mem_range.2 hl))

def Good (F : Facts) (i s w : ℕ) : Prop :=
  w < 65536 ∧ (s < 10 → Green ((mach F).known i) ((mach F).pt (s + 1)) (1 + w / 131072))

lemma good (F : Facts) {i} (hi : i < N) {s a b c d e f g h j k l m n o p q} :
    Good F i s (cert i s a b c d e f g h j k l m n o p q) := by
  unfold cert
  extract_lets +onlyGivenNames E
  --> E : ℕ → ℕ
  --> ⊢ Good F i s (have ex := fun y => ∑ k ∈ range (dep i), E k * (K0 y (site i k) + 1) - 268435456 * K1 y (s + 1); min ((∑ l ∈ range (dep i), ex (site i l) + 268435456 * (K1 (s + 1) (s + 1) + 1) - ∑ k ∈ range (dep i), E k * K0 (s + 1) (site i k)) / 549755813888 - 131071) 65535)
  clear_value E
  dsimp only
  --> ⊢ Good F i s (min ((∑ l ∈ range (dep i), (∑ k ∈ range (dep i), E k * (K0 (site i l) (site i k) + 1) - 268435456 * K1 (site i l) (s + 1)) + … - …) / 549755813888 - 131071) 65535)
  refine ⟨by omega, fun hs => ?_⟩
  --> hs : s < 10  ⊢ Green ((mach F).known i) ((mach F).pt (s + 1)) (1 + ↑… / 131072)
  rw [min_def]
  --> ⊢ Green ((mach F).known i) ((mach F).pt (s + 1)) (1 + ↑(if … - 131071 ≤ 65535 then (∑ l ∈ range (dep i), (∑ k ∈ range (dep i), E k * (K0 (site i l) (site i k) + 1) - 268435456 * K1 (site i l) (s + 1)) + 268435456 * (K1 (s + 1) (s + 1) + 1) - ∑ k ∈ range (dep i), E k * K0 (s + 1) (site i k)) / 549755813888 - 131071 else 65535) / 131072)
  split_ifs with u
  swap
  --> u : ¬(∑ l ∈ range (dep i), (∑ k ∈ range (dep i), E k * (K0 (site i l) (site i k) + 1) - 268435456 * K1 (site i l) (s + 1)) + 268435456 * (K1 (s + 1) (s + 1) + 1) - ∑ k ∈ range (dep i), E k * K0 (s + 1) (site i k)) / 549755813888 - 131071 ≤ 65535
  --> ⊢ Green ((mach F).known i) ((mach F).pt (s + 1)) (1 + ↑65535 / 131072)
  · exact green0 F _ _ _
  --> u : (∑ l ∈ range (dep i), (∑ k ∈ range (dep i), E k * (K0 (site i l) (site i k) + 1) - 268435456 * K1 (site i l) (s + 1)) + 268435456 * (K1 (s + 1) (s + 1) + 1) - ∑ k ∈ range (dep i), E k * K0 (s + 1) (site i k)) / 549755813888 - 131071 ≤ 65535
  --> ⊢ Green ((mach F).known i) ((mach F).pt (s + 1)) (1 + ↑(… - 131071) / 131072)
  clear u
  have S : ∀ k < dep i, site i k < NS := ((mach F).fine.2.2.2 i hi).2.1
  have z : s + 1 < NS := by have := F.1.1; omega
  set C := ∑ l ∈ range (dep i), (∑ k ∈ range (dep i), E k * (K0 (site i l) (site i k) + 1) - 268435456 * K1 (site i l) (s + 1)) with hC
  --> ⊢ Green ((mach F).known i) ((mach F).pt (s + 1)) (1 + ↑((C + … - …) / 549755813888 - 131071) / 131072)
  clear_value C
  refine (isKer F).green (dep i) (fun k => (mach F).pt (site i k)) (E · / 268435456) _ (C / 2 ^ 56 + 1 / 268435456) _ (fun _ => by positivity) (by positivity) (fun l hl => ?_) ?_
  --> hl : l < dep i
  --> ⊢ ∑ k ∈ range (dep i), ↑(E k) / 268435456 * Gam 0 ((mach F).pt (site i l) - (mach F).pt (site i k)) ≤ ↑C / 2 ^ 56 + 1 / 268435456 + Gam 1 ((mach F).pt (site i l) - (mach F).pt (s + 1))
  · have := (Nat.cast_le (α := ℝ)).2 (term_le hC hl)
    --> this : ↑(∑ k ∈ range (dep i), E k * (K0 (site i l) (site i k) + 1)) ≤ ↑(C + 268435456 * K1 (site i l) (s + 1))
    push_cast at this
    --> this : ∑ x ∈ range (dep i), ↑(E x) * (↑(K0 (site i l) (site i x)) + 1) ≤ ↑C + 268435456 * ↑(K1 (site i l) (s + 1))
    trans (∑ k ∈ range (dep i), (E k : ℝ) * (K0 (site i l) (site i k) + 1)) / 2 ^ 56
    --> ⊢ … ≤ (∑ k ∈ range (dep i), ↑(E k) * (↑(K0 (site i l) (site i k)) + 1)) / 2 ^ 56
    · rw [sum_div]; gcongr with k hk
      --> hk : k ∈ range (dep i)  ⊢ … ≤ … / 2 ^ 56
      grw [(Kb F (S l hl) (S k (mem_range.1 hk))).2.2]; /-> ⊢ ↑(E k) / 268435456 * ((↑(K0 (site i l) (site i k)) + 1) / 268435456) ≤ … -/ linarith
    --> ⊢ (∑ k ∈ range (dep i), ↑(E k) * (↑(K0 (site i l) (site i k)) + 1)) / 2 ^ 56 ≤ …
    · linarith [(Kb F (S l hl) z).1.1]
  --> ⊢ ↑C / 2 ^ 56 + 1 / 268435456 + Gam 1 ((mach F).pt (s + 1) - (mach F).pt (s + 1)) - ∑ k ∈ range (dep i), ↑(E k) / 268435456 * Gam 0 ((mach F).pt (s + 1) - (mach F).pt (site i k)) ≤ 1 + …
  set D := ∑ k ∈ range (dep i), E k * K0 (s + 1) (site i k)
  --> ⊢ … ≤ 1 + ↑((… - D) / 549755813888 - 131071) / 131072
  have : (D : ℝ) / 2 ^ 56 ≤ ∑ k ∈ range (dep i), E k / 268435456 * Gam 0 ((mach F).pt (s + 1) - (mach F).pt (site i k)) := by
    push_cast [D, sum_div]; gcongr with k hk
    --> hk : k ∈ range (dep i)  ⊢ ↑(E k) * ↑(K0 (s + 1) (site i k)) / 2 ^ 56 ≤ …
    grw [← (Kb F z (S k (mem_range.1 hk))).2.1]; /-> ⊢ ↑(E k) * ↑(K0 (s + 1) (site i k)) / 2 ^ 56 ≤ ↑(E k) / 268435456 * (↑(K0 (s + 1) (site i k)) / 268435456) -/ linarith
  generalize hw : _ - 131071 = w
  --> w : ℕ;  hw : (C + 268435456 * (K1 (s + 1) (s + 1) + 1) - D) / 549755813888 - 131071 = w
  --> ⊢ … ≤ 1 + ↑w / 131072
  have v := (Nat.cast_le (α := ℝ)).2 (show C + 268435456 * (K1 (s + 1) (s + 1) + 1) ≤ D + 549755813888 * (w + 131072) by omega)
  --> v : ↑(C + 268435456 * (K1 (s + 1) (s + 1) + 1)) ≤ ↑(D + 549755813888 * (w + 131072))
  push_cast at v
  --> v : ↑C + 268435456 * (↑(K1 (s + 1) (s + 1)) + 1) ≤ ↑D + 549755813888 * (↑w + 131072)
  linarith [(Kb F z z).1.2]

lemma WW_eq (F : Facts) {i} (hi : i < N) (w) : ∃ f : ℕ → ℕ, WW i w = f (4 * w) + 65536 * (f (4 * w + 1) + 65536 * (f (4 * w + 2) + 65536 * f (4 * w + 3))) ∧ ∀ s, Good F i s (f s) := by
  generalize h : WW i w = z
  --> z : ℕ;  h : WW i w = z  ⊢ ∃ f, z = … ∧ ∀ (s : ℕ), Good F i s (f s)
  delta WW at h
  extract_lets -underBinder -merge at h
  --> one✝ two✝ : ℕ → ℕ
  --> h : two✝ (4 * w) + 65536 * (two✝ (4 * w + 1) + 65536 * (two✝ (4 * w + 2) + 65536 * two✝ (4 * w + 3))) = z
  rename_i f
  --> f : ℕ → ℕ
  --> h : f (4 * w) + 65536 * (f (4 * w + 1) + 65536 * (f (4 * w + 2) + 65536 * f (4 * w + 3))) = z
  refine ⟨f, h.symm, fun s => ?_⟩
  --> s : ℕ
  exact iteInduction (motive := Good F i s) (fun _ => ⟨by omega, fun _ => green0 F _ _ _⟩) fun _ => good F hi

lemma wt_good (F : Facts) {i} (hi : i < N) (s) : Good F i s (wt i s) := by
  obtain ⟨f, a, b⟩ := WW_eq F hi (s / 4)
  --> f : ℕ → ℕ
  --> a : WW i (s / 4) = f (4 * (s / 4)) + 65536 * (f (4 * (s / 4) + 1) + 65536 * (f (4 * (s / 4) + 2) + 65536 * f (4 * (s / 4) + 3)))
  --> b : ∀ (s : ℕ), Good F i s (f s)
  convert b (4 * (s / 4) + s % 4) using 1
  --> ⊢ s = 4 * (s / 4) + s % 4
  · omega
  --> ⊢ wt i s = f (4 * (s / 4) + s % 4)
  have := (b (4 * (s / 4))).1
  --> this : f (4 * (s / 4)) < 65536
  have := (b (4 * (s / 4) + 1)).1
  --> this : f (4 * (s / 4) + 1) < 65536
  have := (b (4 * (s / 4) + 2)).1
  --> this : f (4 * (s / 4) + 2) < 65536
  have := (b (4 * (s / 4) + 3)).1
  --> this : f (4 * (s / 4) + 3) < 65536
  have : s % 4 < 4 := by omega
  rw [wt, a]
  interval_cases s % 4 <;> simp <;> omega

end Saw
open Saw Numerics in
theorem main : Facts → Lower (8.11961) := by
  intro F
  --> F : Facts
  obtain ⟨⟨a, b⟩, -, -, c, -⟩ := F.2.2.2
  --> a : lam = 29711464;  b : ∀ w < 65536, (1 + ↑w / 131072) ^ 6 * 1048576 ≤ ↑(WP w)
  --> c : ∀ i < N, ∑ s ∈ Finset.range 10, WP (wt i s) * V (nxt i s / 16) ≤ lam * V i
  refine (mach F).lower 5 (by omega) _ _ (by norm_num) (fun i s => 1 + wt i s / 131072) (fun _ _ => by positivity)
    (by simpa using green0 F 0 0 0) (fun i hi s _ => (mach F).pts s ▸ (wt_good F hi s).2 s.2) fun i hi => ?_
  --> i : ℕ;  hi : i < (mach F).N
  --> ⊢ 8.11961 ^ 5 * ∑ s, (1 + ↑(wt i ↑s) / 131072) ^ (5 + 1) * ↑((mach F).V ((mach F).nxt i ↑s / 16)) ≤ 10 ^ (5 + 1) * ↑((mach F).V i)
  have c := (Nat.cast_le (α := ℝ)).2 (c i hi)
  --> c : ↑(∑ s ∈ Finset.range 10, WP (wt i s) * V (nxt i s / 16)) ≤ ↑(lam * V i)
  push_cast [a, Finset.sum_range] at c
  --> c : ∑ x, ↑(WP (wt i ↑x)) * ↑(V (nxt i ↑x / 16)) ≤ 29711464 * ↑(V i)
  have : (∑ s : Fin 10, (1 + wt i s / 131072 : ℝ) ^ (5 + 1) * V (nxt i s / 16)) * 1048576 ≤ ∑ s : Fin 10, (WP (wt i s) : ℝ) * V (nxt i s / 16) := by
    rw [Finset.sum_mul]
    --> ⊢ ∑ i_1, (1 + ↑(wt i ↑i_1) / 131072) ^ (5 + 1) * ↑(V (nxt i ↑i_1 / 16)) * 1048576 ≤ …
    refine Finset.sum_le_sum fun s _ => ?_
    --> s : Fin 10;  x✝ : s ∈ Finset.univ
    --> ⊢ (1 + ↑(wt i ↑s) / 131072) ^ (5 + 1) * ↑(V (nxt i ↑s / 16)) * 1048576 ≤ ↑(WP (wt i ↑s)) * ↑(V (nxt i ↑s / 16))
    grw [mul_right_comm, b (wt i s) (Nat.mod_lt _ (by omega))]
  simp only [mach]
  --> ⊢ 8.11961 ^ 5 * ∑ s, (1 + ↑(wt i ↑s) / 131072) ^ (5 + 1) * ↑(V (nxt i ↑s / 16)) ≤ 10 ^ (5 + 1) * ↑(V i)
  linarith [(V i).cast_nonneg (α := ℝ)]

end
```

## Numerical facts for the upper bound

The proof assumes some finite numerical facts, as the proposition `Facts`, with their definitions in the namespace `Numerics`. They were checked in ball arithmetic by a generated program, which isn't shown.

## Proof for the upper bound

What is the same as in the lower bound's proof, or nearly so, is left out.

```lean
-- Left out here: 30 repetitive declarations (Aut, comp, aut_id, …, upper).
section
namespace Saw
open Problem Classical Finset

def tot (f : ℕ → ℕ → ℕ) : ℕ → List ℕ → ℕ
  | _, [] => 0
  | a, x :: L => f a x + tot f (a + 1) L

lemma tot_app (f) (d : ℕ → ℕ) (a n) : ∀ L, tot f a ((List.range n).map d ++ L) = ∑ m ∈ range n, f (a + m) (d m) + tot f (a + n) L := by
  induction n with
  --> ⊢ ∀ (L : List ℕ), tot f a (List.map d (List.range 0) ++ L) = ∑ m ∈ range 0, f (a + m) (d m) + tot f (a + 0) L
  | zero => simp
  --> ih : ∀ (L : List ℕ), tot f a (List.map d (List.range n) ++ L) = ∑ m ∈ range n, f (a + m) (d m) + tot f (a + n) L
  --> ⊢ ∀ (L : List ℕ), tot f a (List.map d (List.range (n + 1)) ++ L) = ∑ m ∈ range (n + 1), f (a + m) (d m) + tot f (a + (n + 1)) L
  | succ n ih => simp [List.range_succ, ih, tot, sum_range_succ, add_assoc]

lemma tot_le {f : ℕ → ℕ → ℕ} {p r : ℕ → ℕ} {T K} (h : ∀ a x, f a x = 0 ∨ a < T ∧ x < K ∧ f a x ≤ p a + r x)
    {L : List ℕ} (d : L.Pairwise fun x y => x = y → K ≤ x) (a) : tot f a L ≤ ∑ a ∈ range T, p a + ∑ x ∈ range K, r x := by
  suffices ∀ P R : Finset ℕ, (∀ b < T, a ≤ b → b ∈ P) → (∀ x ∈ L, x < K → x ∈ R) → tot f a L ≤ ∑ a ∈ P, p a + ∑ x ∈ R, r x from
    this _ _ (by simp +contextual) (by simp)
  --> ⊢ ∀ (P R : Finset ℕ), (∀ b < T, a ≤ b → b ∈ P) → (∀ x ∈ L, x < K → x ∈ R) → tot f a L ≤ ∑ a ∈ P, p a + ∑ x ∈ R, r x
  induction d generalizing a with
  --> ⊢ ∀ (P R : Finset ℕ), (∀ b < T, a ≤ b → b ∈ P) → (∀ x ∈ [], x < K → x ∈ R) → tot f a [] ≤ ∑ a ∈ P, p a + ∑ x ∈ R, r x
  | nil => simp [tot]
  | @cons x L d _ ih =>
    --> x : ℕ;  d : ∀ a' ∈ L, x = a' → K ≤ x
    --> ih : ∀ (a : ℕ) (P R : Finset ℕ), (∀ b < T, a ≤ b → b ∈ P) → (∀ x ∈ L, x < K → x ∈ R) → tot f a L ≤ ∑ a ∈ P, p a + ∑ x ∈ R, r x
    --> ⊢ ∀ (P R : Finset ℕ), (∀ b < T, a ≤ b → b ∈ P) → (∀ x_1 ∈ x :: L, x_1 < K → x_1 ∈ R) → tot f a (x :: L) ≤ ∑ a ∈ P, p a + ∑ x ∈ R, r x
    intro P R u v
    --> P R : Finset ℕ;  u : ∀ b < T, a ≤ b → b ∈ P;  v : ∀ x_1 ∈ x :: L, x_1 < K → x_1 ∈ R
    rw [tot]
    --> ⊢ f a x + tot f (a + 1) L ≤ ∑ a ∈ P, p a + ∑ x ∈ R, r x
    obtain e | ⟨b, c, e⟩ := h a x
    --> e : f a x = 0
    · have := ih (a + 1) P R (by grind) (by grind); /-> this : tot f (a + 1) L ≤ ∑ a ∈ P, p a + ∑ x ∈ R, r x -/ omega
    --> b : a < T;  c : x < K;  e : f a x ≤ p a + r x
    have := ih (a + 1) (P.erase a) (R.erase x) (by grind) (by grind)
    --> this : tot f (a + 1) L ≤ ∑ a ∈ P.erase a, p a + ∑ x ∈ R.erase x, r x
    rw [← add_sum_erase P p (u a b le_rfl), ← add_sum_erase R r (v x (by simp) c)]
    --> ⊢ f a x + tot f (a + 1) L ≤ p a + ∑ x ∈ P.erase a, p x + (r x + ∑ x ∈ R.erase x, r x)
    omega

theorem Mach.linear (M : Mach) (l T : ℕ) (hl : 0 < l) (u bk dr : ℕ → ℕ → ℕ → ℕ) (p r nd : ℕ → ℕ → ℕ) (na wa : ℕ → ℕ)
    (Z : ∀ a i x, u a i x = 0 ∨ a < T ∧ i < na a ∧ x < wa a) (R : ∀ a < T, ∀ i x, u a i x ≤ p i a + r i x)
    (H : (∀ a < T, na a ≤ M.N ∧ wa a ≤ M.NS) ∧
      (∀ s < 10, ∀ g < 16, ∀ x < M.NS + 1, bk s g x = M.NS ∨ bk s g x < M.NS ∧ x < M.NS ∧ M.mv s g (bk s g x) = x) ∧
      (∀ i < M.N, ∑ a ∈ range T, p i a + ∑ x ∈ range M.NS, r i x < M.V i ∧
        1000000 * ∑ s ∈ range 10, M.V (M.nxt i s / 16) ≤ l * M.V i + 1000000 * ∑ s ∈ range 10, ∑ m ∈ range (nd i s),
          u (M.dep (M.nxt i s / 16) + m) (M.nxt i s / 16) (bk s (M.nxt i s % 16) (dr i s m)) ∧
        ∀ s < 10, M.N ≤ M.nxt i s / 16 ∨ M.dep (M.nxt i s / 16) + nd i s = M.dep i + 1 ∧ ∀ m < nd i s,
          0 < M.has i (dr i s m) ∧ M.has (M.nxt i s / 16) (bk s (M.nxt i s % 16) (dr i s m)) = 0 ∧ ∀ k < m, dr i s k ≠ dr i s m) ∧
      ∀ a < T, ∀ i < na a, ∀ x < wa a, x = 0 ∨
        l * u a i x ≤ 1000000 * ∑ s ∈ range 10, u (a + 1) (M.nxt i s / 16) (bk s (M.nxt i s % 16) x))
    (O : ∀ i < M.N, 0 < M.has i 0) : value ≤ l / 1000000 := by
  obtain ⟨H1, H2, H3, H4⟩ := H
  --> H1 : ∀ a < T, na a ≤ M.N ∧ wa a ≤ M.NS
  --> H2 : ∀ s < 10, ∀ g < 16, ∀ x < M.NS + 1, bk s g x = M.NS ∨ bk s g x < M.NS ∧ x < M.NS ∧ M.mv s g (bk s g x) = x
  --> H4 : ∀ a < T, ∀ i < na a, ∀ x < wa a, x = 0 ∨ l * u a i x ≤ 1000000 * ∑ s ∈ range 10, u (a + 1) (M.nxt i s / 16) (bk s (M.nxt i s % 16) x)
  let F i a L := tot (u · i) a L
  let Dis (L : List ℕ) := L.Pairwise fun x y => x = y → M.NS ≤ x
  let nx i s L := ((List.range (nd i s)).map (dr i s) ++ L).map (bk s (M.nxt i s % 16))
  have pos {i L} (hi : i < M.N) (d : Dis L) (a : ℕ) : (F i a L : ℝ) + 1 ≤ M.V i := by
    norm_cast
    --> ⊢ F i a L + 1 ≤ M.V i
    refine (tot_le (fun a x => ?_) d a).trans_lt (H3 i hi).1
    --> x : ℕ  ⊢ u a i x = 0 ∨ a < T ∧ x < M.NS ∧ u a i x ≤ p i a + r i x
    exact (Z a i x).imp_right fun h => ⟨h.1, h.2.2.trans_le (H1 a h.1).2, R a h.1 i x⟩
  have sub {i} (hi : i < M.N) (L : List ℕ) (h : ∀ x ∈ L, M.has i x = 0) (a : ℕ) :
      l * F i a L ≤ 1000000 * ∑ s ∈ range 10, F (M.nxt i s / 16) (a + 1) (L.map (bk s (M.nxt i s % 16))) := by
    induction L generalizing a with
    --> h : ∀ x ∈ [], M.has i x = 0
    --> ⊢ l * F i a [] ≤ 1000000 * ∑ s ∈ range 10, F (M.nxt i s / 16) (a + 1) (List.map (bk s (M.nxt i s % 16)) [])
    | nil => simp [F, tot]
    | cons x L ih =>
      --> x : ℕ
      --> ih : (∀ x ∈ L, M.has i x = 0) → ∀ (a : ℕ), l * F i a L ≤ 1000000 * ∑ s ∈ range 10, F (M.nxt i s / 16) (a + 1) (List.map (bk s (M.nxt i s % 16)) L)
      --> h : ∀ x_1 ∈ x :: L, M.has i x_1 = 0
      --> ⊢ l * F i a (x :: L) ≤ 1000000 * ∑ s ∈ range 10, F (M.nxt i s / 16) (a + 1) (List.map (bk s (M.nxt i s % 16)) (x :: L))
      simp only [F, List.map, tot, sum_add_distrib, mul_add]
      --> ⊢ l * u a i x + l * tot (fun x => u x i) (a + 1) L ≤ 1000000 * ∑ x_1 ∈ range 10, u (a + 1) (M.nxt i x_1 / 16) (bk x_1 (M.nxt i x_1 % 16) x) + 1000000 * ∑ x ∈ range 10, tot (fun x_1 => u x_1 (M.nxt i x / 16)) (a + 1 + 1) (List.map (bk x (M.nxt i x % 16)) L)
      rw [List.forall_mem_cons] at h
      --> h : M.has i x = 0 ∧ ∀ x ∈ L, M.has i x = 0
      refine add_le_add ?_ (ih h.2 _)
      --> ⊢ l * u a i x ≤ 1000000 * ∑ x_1 ∈ range 10, u (a + 1) (M.nxt i x_1 / 16) (bk x_1 (M.nxt i x_1 % 16) x)
      obtain e | ⟨b, c, e⟩ := Z a i x
      --> e : u a i x = 0
      · simp [e]
      --> b : a < T;  c : i < na a;  e : x < wa a
      · exact (H4 a b i c x e).resolve_left fun e => (O i hi).ne' (by simpa [e] using h.1)
  have zero {i} (hi : M.N ≤ i) (L : List ℕ) : ∀ a, F i a L = 0 := by
    have (a x : ℕ) : u a i x = 0 := by have := Z a i x; have := H1 a; /-> this✝ : u a i x = 0 ∨ a < T ∧ i < na a ∧ x < wa a;  this : a < T → na a ≤ M.N ∧ wa a ≤ M.NS -/ omega
    induction L with
    --> ⊢ ∀ (a : ℕ), F i a [] = 0
    | nil => simp [F, tot]
    --> x : ℕ;  ih : ∀ (a : ℕ), F i a L = 0  ⊢ ∀ (a : ℕ), F i a (x :: L) = 0
    | cons x L ih => exact fun a => congrArg₂ (· + ·) (this a x) (ih _)
  have key (n : ℕ) : ∀ i φ A L, M.Rep i φ A → Dis L → (∀ x ∈ L, M.has i x = 0 ∧ x ≤ M.NS ∧ (x < M.NS → φ (M.pt x) ∈ A)) →
      (cnt n A (φ 0) : ℝ) ≤ (l / 1000000) ^ n * (M.V i - F i (M.dep i) L) := by
    induction n with
    --> ⊢ ∀ (i : ℕ) (φ : Site → Site) (A : Set Site) (L : List ℕ), M.Rep i φ A → Dis L → … → ↑(cnt 0 A (φ 0)) ≤ (↑l / 1000000) ^ 0 * (↑(M.V i) - ↑(F i (M.dep i) L))
    | zero => intro i φ A L r d _; simp [cnt]; /-> R : ∀ a < T, ∀ (i x : ℕ), u a i x ≤ p i a + r✝ i x;  i : ℕ;  φ : Site → Site;  A : Set Site;  L : List ℕ;  r : M.Rep i φ A;  d : Dis L;  a✝ : ∀ x ∈ L, M.has i x = 0 ∧ x ≤ M.NS ∧ (x < M.NS → φ (M.pt x) ∈ A)  ⊢ 1 ≤ ↑(M.V i) - ↑(F i (M.dep i) L) -/ linarith [pos r.2.1 d (M.dep i)]
    | succ n ih =>
      --> ih : ∀ (i : ℕ) (φ : Site → Site) (A : Set Site) (L : List ℕ), M.Rep i φ A → Dis L → (∀ x ∈ L, M.has i x = 0 ∧ x ≤ M.NS ∧ (x < M.NS → φ (M.pt x) ∈ A)) → ↑(cnt n A (φ 0)) ≤ (↑l / 1000000) ^ n * (↑(M.V i) - ↑(F i (M.dep i) L))
      --> ⊢ ∀ (i : ℕ) (φ : Site → Site) (A : Set Site) (L : List ℕ), M.Rep i φ A → Dis L → … → ↑(cnt (n + 1) A (φ 0)) ≤ (↑l / 1000000) ^ (n + 1) * (↑(M.V i) - ↑(F i (M.dep i) L))
      intro i φ A L r d I
      --> R : ∀ a < T, ∀ (i x : ℕ), u a i x ≤ p i a + r✝ i x;  i : ℕ;  φ : Site → Site;  A : Set Site
      --> L : List ℕ;  r : M.Rep i φ A;  d : Dis L
      --> I : ∀ x ∈ L, M.has i x = 0 ∧ x ≤ M.NS ∧ (x < M.NS → φ (M.pt x) ∈ A)
      obtain ⟨-, h, k⟩ := H3 i r.2.1
      --> h : 1000000 * ∑ s ∈ range 10, M.V (M.nxt i s / 16) ≤ l * M.V i + 1000000 * ∑ s ∈ range 10, ∑ m ∈ range (nd i s), u (M.dep (M.nxt i s / 16) + m) (M.nxt i s / 16) (bk s (M.nxt i s % 16) (dr i s m))
      --> k : ∀ s < 10, M.N ≤ M.nxt i s / 16 ∨ M.dep (M.nxt i s / 16) + nd i s = M.dep i + 1 ∧ ∀ m < nd i s, 0 < M.has i (dr i s m) ∧ M.has (M.nxt i s / 16) (bk s (M.nxt i s % 16) (dr i s m)) = 0 ∧ ∀ k < m, dr i s k ≠ dr i s m
      rw [r.1.succ, pow_succ, mul_assoc]
      --> ⊢ (∑ s, if φ (step s) ∈ A then 0 else ↑(cnt n (insert (φ (step s)) A) (φ (step s)))) ≤ (↑l / 1000000) ^ n * (↑l / 1000000 * (↑(M.V i) - ↑(F i (M.dep i) L)))
      trans (l / 1000000) ^ n * ∑ s ∈ range 10, (M.V (M.nxt i s / 16) - F (M.nxt i s / 16) (M.dep (M.nxt i s / 16)) (nx i s L) : ℝ)
      swap
      --> ⊢ (↑l / 1000000) ^ n * ∑ s ∈ range 10, (↑(M.V (M.nxt i s / 16)) - ↑(F (M.nxt i s / 16) (M.dep (M.nxt i s / 16)) (nx i s L))) ≤ …
      · gcongr
        --> ⊢ … ≤ ↑l / 1000000 * (↑(M.V i) - ↑(F i (M.dep i) L))
        have a := (Nat.cast_le (α := ℝ)).2 (add_le_add h (sub r.2.1 L (fun x h => (I x h).1) (M.dep i)))
        --> a : ↑(1000000 * ∑ s ∈ range 10, M.V (M.nxt i s / 16) + l * F i (M.dep i) L) ≤ ↑(l * M.V i + 1000000 * ∑ s ∈ range 10, ∑ m ∈ range (nd i s), u (M.dep (M.nxt i s / 16) + m) (M.nxt i s / 16) (bk s (M.nxt i s % 16) (dr i s m)) + 1000000 * ∑ s ∈ range 10, F (M.nxt i s / 16) (M.dep i + 1) (List.map (bk s (M.nxt i s % 16)) L))
        have b : ∀ s ∈ range 10, F (M.nxt i s / 16) (M.dep (M.nxt i s / 16)) (nx i s L) = ∑ m ∈ range (nd i s),
            u (M.dep (M.nxt i s / 16) + m) (M.nxt i s / 16) (bk s (M.nxt i s % 16) (dr i s m)) +
            F (M.nxt i s / 16) (M.dep i + 1) (L.map (bk s (M.nxt i s % 16))) := by
          intro s hs
          --> s : ℕ;  hs : s ∈ range 10
          simp only [nx, List.map_append, List.map_map]
          --> ⊢ F (M.nxt i s / 16) (M.dep (M.nxt i s / 16)) (List.map (bk s (M.nxt i s % 16) ∘ dr i s) (List.range (nd i s)) ++ List.map (bk s (M.nxt i s % 16)) L) = …
          refine (tot_app ..).trans (congrArg _ ?_)
          --> ⊢ tot (fun x => u x (M.nxt i s / 16)) (M.dep (M.nxt i s / 16) + nd i s) … = F (M.nxt i s / 16) (M.dep i + 1) (List.map (bk s (M.nxt i s % 16)) L)
          obtain e | e := k s (mem_range.1 hs)
          --> e : M.N ≤ M.nxt i s / 16
          · exact (zero e _ _).trans (zero e _ _).symm
          --> e : M.dep (M.nxt i s / 16) + nd i s = M.dep i + 1 ∧ ∀ m < nd i s, 0 < M.has i (dr i s m) ∧ M.has (M.nxt i s / 16) (bk s (M.nxt i s % 16) (dr i s m)) = 0 ∧ ∀ k < m, dr i s k ≠ dr i s m
          · rw [e.1]
        rw [sum_sub_distrib, ← Nat.cast_sum, ← Nat.cast_sum, sum_congr rfl b, sum_add_distrib]
        --> ⊢ ↑(∑ x ∈ range 10, M.V (M.nxt i x / 16)) - ↑(∑ x ∈ range 10, ∑ m ∈ range (nd i x), u (M.dep (M.nxt i x / 16) + m) (M.nxt i x / 16) (bk x (M.nxt i x % 16) (dr i x m)) + ∑ x ∈ range 10, F (M.nxt i x / 16) (M.dep i + 1) (List.map (bk x (M.nxt i x % 16)) L)) ≤ …
        push_cast at a ⊢
        --> a : 1000000 * ∑ x ∈ range 10, ↑(M.V (M.nxt i x / 16)) + ↑l * ↑(F i (M.dep i) L) ≤ ↑l * ↑(M.V i) + 1000000 * ∑ x ∈ range 10, ∑ x_1 ∈ range (nd i x), ↑(u (M.dep (M.nxt i x / 16) + x_1) (M.nxt i x / 16) (bk x (M.nxt i x % 16) (dr i x x_1))) + 1000000 * ∑ x ∈ range 10, ↑(F (M.nxt i x / 16) (M.dep i + 1) (List.map (bk x (M.nxt i x % 16)) L))
        --> ⊢ ∑ x ∈ range 10, ↑(M.V (M.nxt i x / 16)) - (∑ x ∈ range 10, ∑ x_1 ∈ range (nd i x), ↑(u (M.dep (M.nxt i x / 16) + x_1) (M.nxt i x / 16) (bk x (M.nxt i x % 16) (dr i x x_1))) + ∑ x ∈ range 10, ↑(F (M.nxt i x / 16) (M.dep i + 1) …)) ≤ …
        linarith
      --> ⊢ … ≤ (↑l / 1000000) ^ n * ∑ s ∈ range 10, (↑(M.V (M.nxt i s / 16)) - ↑(F (M.nxt i s / 16) (M.dep (M.nxt i s / 16)) (nx i s L)))
      rw [sum_range, mul_sum]
      --> ⊢ … ≤ ∑ i_1, (↑l / 1000000) ^ n * (↑(M.V (M.nxt i ↑i_1 / 16)) - ↑(F (M.nxt i ↑i_1 / 16) (M.dep (M.nxt i ↑i_1 / 16)) (nx i (↑i_1) L)))
      gcongr with s
      --> s : Fin 10;  a✝ : s ∈ univ
      --> ⊢ (if φ (step s) ∈ A then 0 else …) ≤ (↑l / 1000000) ^ n * (↑(M.V (M.nxt i ↑s / 16)) - ↑(F (M.nxt i ↑s / 16) (M.dep (M.nxt i ↑s / 16)) (nx i (↑s) L)))
      obtain e | ⟨-, k⟩ := (le_or_gt M.N (M.nxt i s / 16)).imp_right fun e => And.intro trivial (And.intro e ((k s s.2).resolve_left e.not_ge).2)
      --> e : M.N ≤ M.nxt i ↑s / 16
      · rw [zero e, if_pos (by by_contra c; obtain ⟨_, -, b, -⟩ := M.next r s c; exact e.not_gt b.2.1), Nat.cast_zero, sub_zero]
        --> ⊢ 0 ≤ (↑l / 1000000) ^ n * ↑(M.V (M.nxt i ↑s / 16))
        positivity
      --> k : M.nxt i ↑s / 16 < M.N ∧ ∀ m < nd i ↑s, 0 < M.has i (dr i (↑s) m) ∧ M.has (M.nxt i ↑s / 16) (bk (↑s) (M.nxt i ↑s % 16) (dr i (↑s) m)) = 0 ∧ ∀ k < m, dr i (↑s) k ≠ dr i (↑s) m
      obtain ⟨hj, k⟩ := k
      --> hj : M.nxt i ↑s / 16 < M.N
      --> k : ∀ m < nd i ↑s, 0 < M.has i (dr i (↑s) m) ∧ M.has (M.nxt i ↑s / 16) (bk (↑s) (M.nxt i ↑s % 16) (dr i (↑s) m)) = 0 ∧ ∀ k < m, dr i (↑s) k ≠ dr i (↑s) m
      have B := H2 s s.2 (M.nxt i s % 16) (by omega)
      --> B : ∀ x < M.NS + 1, bk (↑s) (M.nxt i ↑s % 16) x = M.NS ∨ bk (↑s) (M.nxt i ↑s % 16) x < M.NS ∧ x < M.NS ∧ M.mv (↑s) (M.nxt i ↑s % 16) (bk (↑s) (M.nxt i ↑s % 16) x) = x
      clear H1 H2 H3 H4 Z R sub zero h
      have J : ∀ x ∈ (List.range (nd i s)).map (dr i s) ++ L, x ≤ M.NS ∧ (x < M.NS → φ (M.pt x) ∈ A) ∧
          (M.has i x = 0 ∨ M.has (M.nxt i s / 16) (bk s (M.nxt i s % 16) x) = 0) := by
        simp only [List.forall_mem_append, List.forall_mem_map, List.mem_range]
        --> ⊢ (∀ j < nd i ↑s, dr i (↑s) j ≤ M.NS ∧ (dr i (↑s) j < M.NS → φ (M.pt (dr i (↑s) j)) ∈ A) ∧ (M.has i (dr i (↑s) j) = 0 ∨ M.has (M.nxt i ↑s / 16) (bk (↑s) (M.nxt i ↑s % 16) (dr i (↑s) j)) = 0)) ∧ ∀ x ∈ L, …
        refine ⟨fun m hm => ?_, fun x h => ⟨(I x h).2.1, (I x h).2.2, .inl (I x h).1⟩⟩
        --> m : ℕ;  hm : m < nd i ↑s
        --> ⊢ dr i (↑s) m ≤ M.NS ∧ (dr i (↑s) m < M.NS → φ (M.pt (dr i (↑s) m)) ∈ A) ∧ (M.has i (dr i (↑s) m) = 0 ∨ M.has (M.nxt i ↑s / 16) (bk (↑s) (M.nxt i ↑s % 16) (dr i (↑s) m)) = 0)
        obtain ⟨t, a, b⟩ := M.has_pos (k m hm).1
        --> t : ℕ;  a : t < M.dep i;  b : M.site i t = dr i (↑s) m
        exact ⟨b ▸ ((M.fine.2.2.2 i r.2.1).2.1 t a).le, fun _ => b ▸ r.2.2 t a, .inr (k m hm).2.1⟩
      have D : Dis (nx i s L) := by
        have : Dis ((List.range (nd i s)).map (dr i s) ++ L) := by
          refine List.pairwise_append.2 ⟨List.pairwise_map.2 (List.pairwise_lt_range.imp_of_mem fun _ b c e =>
            ((k _ (List.mem_range.1 b)).2.2 _ c e).elim), d, List.forall_mem_map.2 ?_⟩
          --> ⊢ ∀ j ∈ List.range (nd i ↑s), ∀ b ∈ L, dr i (↑s) j = b → M.NS ≤ dr i (↑s) j
          rintro m hm _ h rfl
          --> m : ℕ;  hm : m ∈ List.range (nd i ↑s);  h : dr i (↑s) m ∈ L  ⊢ M.NS ≤ dr i (↑s) m
          exact ((k m (List.mem_range.1 hm)).1.ne' (I _ h).1).elim
        refine List.pairwise_map.2 (this.imp_of_mem fun {x y} a b c e => ?_)
        --> x y : ℕ;  a : x ∈ List.map (dr i ↑s) (List.range (nd i ↑s)) ++ L
        --> b : y ∈ List.map (dr i ↑s) (List.range (nd i ↑s)) ++ L;  c : x = y → M.NS ≤ x
        --> e : bk (↑s) (M.nxt i ↑s % 16) x = bk (↑s) (M.nxt i ↑s % 16) y  ⊢ M.NS ≤ bk (↑s) (M.nxt i ↑s % 16) x
        have a := B x (Nat.lt_succ_of_le (J x a).1)
        --> a : bk (↑s) (M.nxt i ↑s % 16) x = M.NS ∨ bk (↑s) (M.nxt i ↑s % 16) x < M.NS ∧ x < M.NS ∧ M.mv (↑s) (M.nxt i ↑s % 16) (bk (↑s) (M.nxt i ↑s % 16) x) = x
        have b := B y (Nat.lt_succ_of_le (J y b).1)
        --> b : bk (↑s) (M.nxt i ↑s % 16) y = M.NS ∨ bk (↑s) (M.nxt i ↑s % 16) y < M.NS ∧ y < M.NS ∧ M.mv (↑s) (M.nxt i ↑s % 16) (bk (↑s) (M.nxt i ↑s % 16) y) = y
        rw [e] at a
        --> a : bk (↑s) (M.nxt i ↑s % 16) y = M.NS ∨ bk (↑s) (M.nxt i ↑s % 16) y < M.NS ∧ x < M.NS ∧ M.mv (↑s) (M.nxt i ↑s % 16) (bk (↑s) (M.nxt i ↑s % 16) y) = x
        omega
      split_ifs with c
      --> c : φ (step s) ∈ A
      --> ⊢ 0 ≤ (↑l / 1000000) ^ n * (↑(M.V (M.nxt i ↑s / 16)) - ↑(F (M.nxt i ↑s / 16) (M.dep (M.nxt i ↑s / 16)) (nx i (↑s) L)))
      · exact mul_nonneg (by positivity) (by linarith [pos hj D (M.dep (M.nxt i s / 16))])
      --> c : φ (step s) ∉ A
      --> ⊢ ↑(cnt n (insert (φ (step s)) A) (φ (step s))) ≤ (↑l / 1000000) ^ n * (↑(M.V (M.nxt i ↑s / 16)) - ↑(F (M.nxt i ↑s / 16) (M.dep (M.nxt i ↑s / 16)) (nx i (↑s) L)))
      obtain ⟨ψ, a, b, e, f⟩ := M.next r s c
      --> ψ : Site → Site;  a : ψ 0 = φ (step s);  b : M.Rep (M.nxt i ↑s / 16) ψ (insert (φ (step s)) A)
      --> e : ∀ (y : Site), ψ y = φ (step s + rot (M.nxt i ↑s % 16) y)
      --> f : M.bad i (↑s) (M.nxt i ↑s / 16) (M.nxt i ↑s % 16) = 0
      refine le_trans (by rw [a]) (ih _ _ _ _ b D (List.forall_mem_map.2 fun x hx => ?_))
      --> x : ℕ;  hx : x ∈ List.map (dr i ↑s) (List.range (nd i ↑s)) ++ L
      --> ⊢ M.has (M.nxt i ↑s / 16) (bk (↑s) (M.nxt i ↑s % 16) x) = 0 ∧ bk (↑s) (M.nxt i ↑s % 16) x ≤ M.NS ∧ (bk (↑s) (M.nxt i ↑s % 16) x < M.NS → ψ (M.pt (bk (↑s) (M.nxt i ↑s % 16) x)) ∈ insert (φ (step s)) A)
      obtain ⟨j1, j2, j3⟩ := J x hx
      --> j1 : x ≤ M.NS;  j2 : x < M.NS → φ (M.pt x) ∈ A
      --> j3 : M.has i x = 0 ∨ M.has (M.nxt i ↑s / 16) (bk (↑s) (M.nxt i ↑s % 16) x) = 0
      have B := B x (by omega)
      --> B : bk (↑s) (M.nxt i ↑s % 16) x = M.NS ∨ bk (↑s) (M.nxt i ↑s % 16) x < M.NS ∧ x < M.NS ∧ M.mv (↑s) (M.nxt i ↑s % 16) (bk (↑s) (M.nxt i ↑s % 16) x) = x
      refine ⟨j3.elim (fun z => Nat.eq_zero_of_not_pos fun h => ?_) id, by omega, fun h => ?_⟩
      --> z : M.has i x = 0;  h : 0 < M.has (M.nxt i ↑s / 16) (bk (↑s) (M.nxt i ↑s % 16) x)  ⊢ False
      · obtain ⟨t, v, w⟩ := M.has_pos h
        --> t : ℕ;  v : t < M.dep (M.nxt i ↑s / 16);  w : M.site (M.nxt i ↑s / 16) t = bk (↑s) (M.nxt i ↑s % 16) x
        obtain ⟨-, b1, b2⟩ := B.resolve_left (w ▸ ((M.fine.2.2.2 _ hj).2.1 t v).ne)
        --> b1 : x < M.NS;  b2 : M.mv (↑s) (M.nxt i ↑s % 16) (bk (↑s) (M.nxt i ↑s % 16) x) = x
        rw [M.bad_eq, sum_eq_zero_iff] at f
        --> f : ∀ i_1 ∈ range (M.dep (M.nxt i ↑s / 16)), (if M.mv (↑s) (M.nxt i ↑s % 16) (M.site (M.nxt i ↑s / 16) i_1) = ↑s + 1 then 0 else 1 - M.has i (M.mv (↑s) (M.nxt i ↑s % 16) (M.site (M.nxt i ↑s / 16) i_1))) = 0
        have : x = s + 1 := by simpa [w, b2, z] using f t (mem_range.2 v)
        exact c (by simpa [this, Geo.pts] using j2 b1)
      --> h : bk (↑s) (M.nxt i ↑s % 16) x < M.NS
      --> ⊢ ψ (M.pt (bk (↑s) (M.nxt i ↑s % 16) x)) ∈ insert (φ (step s)) A
      obtain ⟨-, b1, b2⟩ := B.resolve_left h.ne
      --> b1 : x < M.NS;  b2 : M.mv (↑s) (M.nxt i ↑s % 16) (bk (↑s) (M.nxt i ↑s % 16) x) = x
      rw [e, ← M.ptm s (by omega) h (by omega), b2]
      --> ⊢ φ (M.pt x) ∈ insert (φ (step s)) A
      exact .inr (j2 b1)
  exact le_of_pows (by positivity) fun n => (value_pow n).trans (count_eq _ ▸ key _ _ _ _ [] M.root .nil (by simp))

end Saw

end

section -- U.Main


open Numerics
lemma rho_ge (n i x) : ∀ m, m ≤ rho n i x m ∧ ∀ a < n, u a i x ≤ pr i a + rho n i x m := by
  induction n with
  --> ⊢ ∀ (m : ℕ), m ≤ rho 0 i x m ∧ ∀ a < 0, u a i x ≤ pr i a + rho 0 i x m
  | zero => intro m; rw [rho]; /-> m : ℕ  ⊢ (m ≤ if 0 = 0 then m else rho (0 - 1) i x (max m (u (0 - 1) i x - pr i (0 - 1)))) ∧ ∀ a < 0, u a i x ≤ pr i a + if 0 = 0 then m else rho (0 - 1) i x (max m (u (0 - 1) i x - pr i (0 - 1))) -/ simp
  | succ n ih =>
    --> ih : ∀ (m : ℕ), m ≤ rho n i x m ∧ ∀ a < n, u a i x ≤ pr i a + rho n i x m
    --> ⊢ ∀ (m : ℕ), m ≤ rho (n + 1) i x m ∧ ∀ a < n + 1, u a i x ≤ pr i a + rho (n + 1) i x m
    intro m
    --> m : ℕ
    rw [rho, if_neg n.succ_ne_zero, Nat.add_sub_cancel, Nat.forall_lt_succ_right]
    --> ⊢ m ≤ rho n i x (max m (u n i x - pr i n)) ∧ (∀ m_1 < n, u m_1 i x ≤ pr i m_1 + rho n i x (max m (u n i x - pr i n))) ∧ u n i x ≤ pr i n + rho n i x (max m (u n i x - pr i n))
    obtain ⟨a, b⟩ := ih (max m (u n i x - pr i n))
    --> a : max m (u n i x - pr i n) ≤ rho n i x (max m (u n i x - pr i n))
    --> b : ∀ a < n, u a i x ≤ pr i a + rho n i x (max m (u n i x - pr i n))
    exact ⟨by omega, b, by omega⟩

lemma dec_le (w k) : dec w k ≤ 1023 * (14 * 14) :=
  by simp only [dec]; /-> ⊢ (if k % 2 = 1 then (if k / 2 % 2 = 1 then (if 3 < k then w / 1099511627776 else w) / 1048576 else if 3 < k then w / 1099511627776 else w) / 1024 else if k / 2 % 2 = 1 then (if 3 < k then w / 1099511627776 else w) / 1048576 else if 3 < k then w / 1099511627776 else w) % 1024 * ((min (w / 1152921504606846976) 13 + 1) * (min (w / 1152921504606846976) 13 + 1)) ≤ 1023 * (14 * 14) -/ exact Nat.mul_le_mul (by omega) (Nat.mul_le_mul (by omega) (by omega))

lemma fld_eq (v : ℕ → ℕ) (h : ∀ k, v k ≤ 1023) (g w) (e : w = v 0 + 1024 * (v 1 + 1024 * (v 2 + 1024 * (v 3 + 1024 * (v 4 + 1024 * (v 5 + 1024 * g))))))
    (k) (hk : k < 6) : dec w k = v k * sc g := by
  have := h 0; have := h 1; have := h 2; have := h 3; have := h 4; have := h 5
  --> this✝⁴ : v 0 ≤ 1023;  this✝³ : v 1 ≤ 1023;  this✝² : v 2 ≤ 1023;  this✝¹ : v 3 ≤ 1023
  --> this✝ : v 4 ≤ 1023;  this : v 5 ≤ 1023
  have c : w / 1152921504606846976 = g := by omega
  simp only [dec, c]
  --> ⊢ (if k % 2 = 1 then (if k / 2 % 2 = 1 then (if 3 < k then w / 1099511627776 else w) / 1048576 else if 3 < k then w / 1099511627776 else w) / 1024 else if k / 2 % 2 = 1 then (if 3 < k then w / 1099511627776 else w) / 1048576 else if 3 < k then w / 1099511627776 else w) % 1024 * ((min g 13 + 1) * (min g 13 + 1)) = v k * sc g
  clear c
  refine congrArg (· * sc g) ?_
  --> ⊢ (if k % 2 = 1 then (if k / 2 % 2 = 1 then (if 3 < k then w / 1099511627776 else w) / 1048576 else if 3 < k then w / 1099511627776 else w) / 1024 else if k / 2 % 2 = 1 then (if 3 < k then w / 1099511627776 else w) / 1048576 else if 3 < k then w / 1099511627776 else w) % 1024 = v k
  interval_cases k <;> norm_num only [if_true, if_false] <;> omega

lemma pack_le (v : ℕ → ℕ) (k) (hk : k < 6) : dec (pack (v 0) (v 1) (v 2) (v 3) (v 4) (v 5)) k ≤ v k := by
  unfold pack
  --> ⊢ dec (have g := sqr (max (max (max (v 0) (v 1)) (max (v 2) (v 3))) (max (v 4) (v 5)) / 1024); pk (v 0 / sc g) (v 1 / sc g) (v 2 / sc g) (v 3 / sc g) (v 4 / sc g) (v 5 / sc g) g) k ≤ v k
  extract_lets g
  --> g : ℕ
  --> ⊢ dec (pk (v 0 / sc g) (v 1 / sc g) (v 2 / sc g) (v 3 / sc g) (v 4 / sc g) (v 5 / sc g) g) k ≤ v k
  rw [pk, fld_eq (fun k => min (v k / sc g) 1023) (by simp) g _ rfl k hk]
  --> ⊢ min (v k / sc g) 1023 * sc g ≤ v k
  exact (Nat.mul_le_mul_right _ (min_le_left _ _)).trans (Nat.div_mul_le_self _ _)

noncomputable def GG (T : ℕ → ℕ) (n w i h : ℕ) : ℕ := ∑ s ∈ Finset.range 10,
  let e := bc (s * 16384 + nxt i s % 16 * 1024 + h)
  let d (w k : ℕ) :=
    let a := if 3 < k then w / 1099511627776 else w
    let b := if k / 2 % 2 = 1 then a / 1048576 else a
    let d := min (w / 1152921504606846976) 13 + 1
    (if k % 2 = 1 then b / 1024 else b) % 1024 * (d * d)
  let f (y : ℕ) := if nxt i s / 16 < n ∧ y < 6 * w then d (T (nxt i s / 16 * w + y / 6)) (y % 6) else 0
  1 * f (e % 2048) + 2097152 * f (e / 2048 % 2048) + 4398046511104 * f (e / 4194304 % 2048)

def Layer (a : ℕ) (S T : ℕ → ℕ) : Prop := ∀ p, S p = word (p / ww a) (p % ww a)
  (GG T (na (a + 1)) (ww (a + 1)) (p / ww a) (2 * (p % ww a))) (GG T (na (a + 1)) (ww (a + 1)) (p / ww a) (2 * (p % ww a) + 1))

lemma layer (a) (h : a < M) : Layer a (fun p => wd a p) (fun p => wd (a + 1) p) := by
  unfold M at h
  --> h : a < 35
  interval_cases a <;> simp only [wd, Nat.reduceAdd, Nat.reduceLT, ↓reduceIte] <;>
    exact fun p => congrArg₂ (word _ _) rfl rfl

lemma sel_eq (e) : sel e 0 = e % 2048 ∧ sel e 1 = e / 2048 % 2048 ∧ sel e 2 = e / 4194304 % 2048 := by simp [sel]

lemma u_sub (c : lam * inv ≤ 16777216000000) (z : na M = 0) (a) (ha : a < M) (i) (hi : i < na a) (x) (hx : x < 6 * ww a) :
    x = 0 ∨ lam * u a i x ≤ 1000000 * ∑ s ∈ Finset.range 10, u (a + 1) (nxt i s / 16) (bk s (nxt i s % 16) x) := by
  refine or_iff_not_imp_left.2 fun x0 => ?_
  --> x0 : ¬x = 0
  --> ⊢ lam * u a i x ≤ 1000000 * ∑ s ∈ Finset.range 10, u (a + 1) (nxt i s / 16) (bk s (nxt i s % 16) x)
  obtain ⟨S, hS⟩ : ∃ S : ℕ → ℕ, ∀ x, S x = ∑ s ∈ Finset.range 10, u (a + 1) (nxt i s / 16) (bk s (nxt i s % 16) x) := ⟨_, fun _ => rfl⟩
  have B (x : ℕ) : S x < 2097152 := by
    rw [hS]
    --> ⊢ ∑ s ∈ Finset.range 10, u (a + 1) (nxt i s / 16) (bk s (nxt i s % 16) x) < 2097152
    refine (Finset.sum_le_card_nsmul _ _ 200508 fun s _ => ?_).trans_lt (by simp)
    --> hx : x✝¹ < 6 * ww a;  x0 : ¬x✝¹ = 0;  s : ℕ;  x✝ : s ∈ Finset.range 10
    --> ⊢ u (a + 1) (nxt i s / 16) (bk s (nxt i s % 16) x) ≤ 200508
    rw [u]; split_ifs
    --> h✝ : a + 1 < M ∧ nxt i s / 16 < na (a + 1) ∧ bk s (nxt i s % 16) x < 6 * ww (a + 1)
    --> ⊢ dec (wd (a + 1) (nxt i s / 16 * ww (a + 1) + bk s (nxt i s % 16) x / 6)) (bk s (nxt i s % 16) x % 6) ≤ 200508
    exacts [dec_le _ _, Nat.zero_le _]
  have G (h : ℕ) : GG (fun p => wd (a + 1) p) (na (a + 1)) (ww (a + 1)) i h = 1 * S (3 * h + 0) + 2097152 * S (3 * h + 1) + 4398046511104 * S (3 * h + 2) := by
    have (j : ℕ) (P : Prop) : a + 1 < M ∧ j < na (a + 1) ∧ P ↔ j < na (a + 1) ∧ P :=
      and_iff_right_of_imp fun h => lt_of_le_of_ne ha fun e => by simp [e, z] at h
    simp only [hS, GG, Finset.mul_sum, ← Finset.sum_add_distrib, u, bk, this, Nat.mul_add_div three_pos, Nat.mul_add_mod,
      Nat.reduceDiv, Nat.reduceMod, add_zero, Nat.mul_mod_right, Nat.mul_div_cancel_left _ three_pos, sel_eq, dec]
  have w : x / 6 < ww a := by omega
  rw [← hS, u, if_pos ⟨ha, hi, hx⟩, show wd a _ = _ from layer a ha _, mul_comm i, Nat.mul_add_div (by omega), Nat.mul_add_mod, Nat.div_eq_of_lt w, Nat.mod_eq_of_lt w, add_zero, G, G]
  --> ⊢ lam * dec (word i (x / 6) (1 * S (3 * (2 * (x / 6)) + 0) + 2097152 * S (3 * (2 * (x / 6)) + 1) + 4398046511104 * S (3 * (2 * (x / 6)) + 2)) (1 * S (3 * (2 * (x / 6) + 1) + 0) + 2097152 * S (3 * (2 * (x / 6) + 1) + 1) + 4398046511104 * S (3 * (2 * (x / 6) + 1) + 2))) (x % 6) ≤ 1000000 * S x
  clear hS G
  have e := Nat.div_add_mod x 6
  --> e : 6 * (x / 6) + x % 6 = x
  have hk : x % 6 < 6 := by omega
  generalize x / 6 = y at *
  --> y : ℕ;  w : y < ww a;  e : 6 * y + x % 6 = x
  --> ⊢ lam * dec (word i y (1 * S (3 * (2 * y) + 0) + 2097152 * S (3 * (2 * y) + 1) + 4398046511104 * S (3 * (2 * y) + 2)) (1 * S (3 * (2 * y + 1) + 0) + 2097152 * S (3 * (2 * y + 1) + 1) + 4398046511104 * S (3 * (2 * y + 1) + 2))) (x % 6) ≤ 1000000 * S x
  generalize x % 6 = k at *
  --> k : ℕ;  hk : k < 6;  e : 6 * y + k = x  ⊢ lam * dec … k ≤ 1000000 * S x
  generalize hp : _ + 4398046511104 * _ = p
  --> p : ℕ
  --> hp : 1 * S (3 * (2 * y) + 0) + 2097152 * S (3 * (2 * y) + 1) + 4398046511104 * S (3 * (2 * y) + 2) = p
  --> ⊢ lam * dec (word i y p …) k ≤ 1000000 * S x
  generalize hq : _ + 4398046511104 * _ = q
  --> q : ℕ
  --> hq : 1 * S (3 * (2 * y + 1) + 0) + 2097152 * S (3 * (2 * y + 1) + 1) + 4398046511104 * S (3 * (2 * y + 1) + 2) = q
  --> ⊢ lam * dec (word i y p q) k ≤ 1000000 * S x
  refine (Nat.mul_le_mul_left _ (pack_le (fun k => ent i (6 * y + k) ((if k < 3 then p else q) / 2097152 ^ (k % 3))) k hk)).trans ?_
  --> ⊢ lam * ent i (6 * y + k) ((if k < 3 then p else q) / 2097152 ^ (k % 3)) ≤ 1000000 * S x
  have : (if k < 3 then p else q) / 2097152 ^ (k % 3) % 2097152 = S x := by
    have := B (6*y); have := B (6*y+1); have := B (6*y+2); have := B (6*y+3); have := B (6*y+4); have := B (6*y+5)
    --> this✝⁴ : S (6 * y) < 2097152;  this✝³ : S (6 * y + 1) < 2097152;  this✝² : S (6 * y + 2) < 2097152
    --> this✝¹ : S (6 * y + 3) < 2097152;  this✝ : S (6 * y + 4) < 2097152;  this : S (6 * y + 5) < 2097152
    simp only [mul_add, ← mul_assoc, add_assoc, Nat.reduceMul, Nat.reduceAdd, add_zero] at hp hq
    --> hp : 1 * S (6 * y) + (2097152 * S (6 * y + 1) + 4398046511104 * S (6 * y + 2)) = p
    --> hq : 1 * S (6 * y + 3) + (2097152 * S (6 * y + 4) + 4398046511104 * S (6 * y + 5)) = q
    subst e
    --> hx : 6 * y + k < 6 * ww a;  x0 : ¬6 * y + k = 0
    --> ⊢ (if k < 3 then p else q) / 2097152 ^ (k % 3) % 2097152 = S (6 * y + k)
    interval_cases k <;> norm_num only [if_true, if_false, add_zero] <;> omega
  simp only [e, ent, this, x0, if_false]
  --> ⊢ (lam * if x < 138 ∧ mem i 9999 x > 0 then 0 else S x * inv / 16777216) ≤ 1000000 * S x
  split_ifs
  --> h✝ : x < 138 ∧ mem i 9999 x > 0  ⊢ lam * 0 ≤ 1000000 * S x
  · simp
  --> h✝ : ¬(x < 138 ∧ mem i 9999 x > 0)  ⊢ lam * (S x * inv / 16777216) ≤ 1000000 * S x
  nlinarith [Nat.mul_le_mul_left lam (Nat.mul_div_le (S x * inv) 16777216), Nat.mul_le_mul_right (S x) c]

lemma u_le (a) (h : a < M) (i x) : u a i x ≤ pr i a + if x < 138 then rho M i x 0 else 0 := by
  split_ifs with c
  --> c : x < 138  ⊢ u a i x ≤ pr i a + rho M i x 0
  · exact (rho_ge _ _ _ _).2 a h
  --> c : ¬x < 138  ⊢ u a i x ≤ pr i a + 0
  rw [u]; split_ifs with d
  swap
  --> d : ¬(a < M ∧ i < na a ∧ x < 6 * ww a)  ⊢ 0 ≤ pr i a + 0
  · simp
  --> d : a < M ∧ i < na a ∧ x < 6 * ww a  ⊢ dec (wd a (i * ww a + x / 6)) (x % 6) ≤ pr i a + 0
  simp only [pr, if_pos d.2.1]
  --> ⊢ … ≤ (p0 i a + ∑ x ∈ Finset.range (ww a), if x < 23 then 0 else «over» (wd a (i * ww a + x)) (p0 i a)) + 0
  have k {n l v p : ℕ} {f : ℕ → ℕ} (h : l < n) (e : v - p ≤ f l) : v ≤ p + ∑ l ∈ Finset.range n, f l :=
    tsub_le_iff_left.1 (e.trans (Finset.single_le_sum (by simp) (Finset.mem_range.2 h)))
  refine k (Nat.div_lt_of_lt_mul d.2.2) ?_
  --> ⊢ … - p0 i a ≤ if x / 6 < 23 then 0 else «over» (wd a (i * ww a + x / 6)) (p0 i a)
  rw [if_neg (by omega), Numerics.«over»]
  --> ⊢ … ≤ ∑ k ∈ Finset.range 6, (dec (wd a (i * ww a + x / 6)) k - p0 i a)
  exact Finset.single_le_sum (f := fun k => dec _ k - _) (fun _ _ => Nat.zero_le _) (Finset.mem_range.2 (x.mod_lt (by omega : 6 > 0)))

theorem main : Facts → Upper (8.323352) := by
  rintro ⟨a, b, c, ⟨d, e, f, g⟩, -⟩
  --> b : 0 < N ∧ dep 0 = 1 ∧ site 0 0 = 0 ∧ ∀ i < N, 0 < V i ∧ (∀ k < dep i, site i k < NS) ∧ ∀ s < 10, 0 < has i (s + 1) ∨ nxt i s / 16 < N ∧ bad i s (nxt i s / 16) (nxt i s % 16) = 0
  --> d : lam = 8323352;  e : ∀ i < N, 0 < has i 0;  f : lam * inv ≤ 16777216000000;  g : na M = 0
  have := Saw.Mach.linear ⟨⟨_, _, _, _, _, _, a⟩, _, _, _, _, has, _, bad, fun _ _ => rfl, fun _ _ _ _ => rfl, b⟩
    lam M (by rw [d]; omega) u bk dr pr _ nd na (6 * ww ·)
    (fun a i x => or_iff_not_imp_right.2 fun h => if_neg h) u_le ⟨c.1, c.2.1, c.2.2, u_sub f g⟩ e
  --> this : value ≤ ↑lam / 1000000
  exact this.trans (by norm_num [d])

end
```
